# AlC with bosons: bounds proved in Lean

## Problem

I want rigorous lower and upper bounds on the lowest energy, in hartree, that the following system would have if its 19 electrons were spinless bosons of the same mass and charge: AlC with its nuclei 3.747 bohr apart. The lowest energy is the infimum of the spectrum, whether or not the particles stay together. The nuclei are fixed. The Hamiltonian is the nonrelativistic Coulomb one for point charges, with no other interaction. Energies include the repulsion of the fixed nuclei. The Lean file below gives their positions in bohr, and the masses in electron masses.

## Result

The exact value is between -749.021 and -622.063. The bounds differ by 17% of the size of the lower one.

## The claim in Lean 4

```lean
import Mathlib

open MeasureTheory

abbrev Space := EuclideanSpace ℝ (Fin 3)

/-- `N` quantum particles: their masses, their potential energy, and a condition on their wave function. -/
structure Particles (N : ℕ) where
  mass : Fin N → ℝ
  potential : (Fin N → Space) → ℝ
  Allowed : ((Fin N → Space) → ℝ) → Prop

def Particles.IsState {N : ℕ} (S : Particles N) (ψ : (Fin N → Space) → ℝ) : Prop :=
  ContDiff ℝ (⊤ : ℕ∞) ψ ∧ HasCompactSupport ψ ∧ S.Allowed ψ ∧ ∫ x, ψ x ^ 2 = 1

noncomputable def kinetic {N : ℕ} (mass : Fin N → ℝ) (ψ : (Fin N → Space) → ℝ)
    (x : Fin N → Space) : ℝ :=
  ∑ i, ∑ k, fderiv ℝ ψ x (Pi.single i (EuclideanSpace.single k 1)) ^ 2 / (2 * mass i)

noncomputable def Particles.energy {N : ℕ} (S : Particles N) (ψ : (Fin N → Space) → ℝ) : ℝ :=
  ∫ x, (kinetic S.mass ψ x + S.potential x * ψ x ^ 2)

noncomputable def Particles.groundEnergy {N : ℕ} (S : Particles N) : ℝ :=
  sInf (S.energy '' {ψ | S.IsState ψ})

/-- The Pauli principle for electrons, of which the first `up` have spin up and the rest spin down. -/
def Pauli {N : ℕ} (up : ℕ) (ψ : (Fin N → Space) → ℝ) : Prop :=
  ∀ i j : Fin N, i ≠ j → (i.val < up ↔ j.val < up) → ∀ x, ψ (x ∘ Equiv.swap i j) = -ψ x

/-- The Coulomb energy of electrons at `x`, among nuclei given as (charge, position). -/
noncomputable def coulomb {N : ℕ} (nuclei : List (ℝ × Space)) (x : Fin N → Space) : ℝ :=
  ∑ i, ((∑ j ∈ Finset.Iio i, 1 / ‖x i - x j‖) - (nuclei.map fun n => n.1 / ‖x i - n.2‖).sum)

/-- The Coulomb repulsion of the nuclei, with each pair counted once. -/
noncomputable def nuclearRepulsion : List (ℝ × Space) → ℝ
  | [] => 0
  | n :: rest => (rest.map fun m => n.1 * m.1 / ‖n.2 - m.2‖).sum + nuclearRepulsion rest

/-- `N` electrons, `up` of them with spin up, among fixed nuclei. -/
noncomputable def molecule (N up : ℕ) (nuclei : List (ℝ × Space)) : Particles N where
  mass _ := 1
  potential x := coulomb nuclei x + nuclearRepulsion nuclei
  Allowed := Pauli up

/-- The same particles, with a further condition on their wave function. -/
def Particles.restrict {N : ℕ} (S : Particles N) (P : ((Fin N → Space) → ℝ) → Prop) : Particles N :=
  { S with Allowed := fun ψ => S.Allowed ψ ∧ P ψ }

/-- The same particles, with `V` added to their potential energy. -/
def Particles.perturb {N : ℕ} (S : Particles N) (V : (Fin N → Space) → ℝ) : Particles N :=
  { S with potential := fun x => S.potential x + V x }

/-- The energy levels, by the min-max principle. They are counted from 0, with multiplicity. -/
noncomputable def Particles.level {N : ℕ} (S : Particles N) (k : ℕ) : ℝ :=
  sInf {E | ∃ ψ : Fin (k + 1) → (Fin N → Space) → ℝ, ∀ c : Fin (k + 1) → ℝ, ∑ a, c a ^ 2 = 1 →
    S.IsState (∑ a, c a • ψ a) ∧ S.energy (∑ a, c a • ψ a) ≤ E}

noncomputable def mean {N : ℕ} (f ψ : (Fin N → Space) → ℝ) : ℝ :=
  ∫ x, f x * ψ x ^ 2

/-- The value of `A` in the ground state, or its least value if there are several: the lower limit of
`A ψ` as the energy of `ψ` tends to the lowest. -/
noncomputable def Particles.groundValue {N : ℕ} (S : Particles N) (A : ((Fin N → Space) → ℝ) → ℝ) : ℝ :=
  sSup {a | ∃ ε > 0, ∀ ψ, S.IsState ψ → S.energy ψ ≤ S.groundEnergy + ε → a ≤ A ψ}

/-- Moving point charges, among any fixed nuclei. Particles with the same label are identical and have
the same spin projection. They are bosons if that label is in `bosons`, and otherwise fermions. -/
noncomputable def moving (N : ℕ) (mass charge : Fin N → ℝ) (label : Fin N → ℕ) (bosons : List ℕ)
    (fixed : List (ℝ × Space)) : Particles N where
  mass := mass
  potential x := (∑ i, ((∑ j ∈ Finset.Iio i, charge i * charge j / ‖x i - x j‖) +
    (fixed.map fun n => charge i * n.1 / ‖x i - n.2‖).sum)) + nuclearRepulsion fixed
  Allowed ψ := ∀ i j, i ≠ j → label i = label j →
    ∀ x, ψ (x ∘ Equiv.swap i j) = if label i ∈ bosons then ψ x else -ψ x

noncomputable def nuclei : List (ℝ × Space) :=
  [(13, !₂[0, 0, 1.183]), (6, !₂[0, 0, -2.564])]

noncomputable def particles : Particles 19 :=
  moving 19
    (mass := ![1, 1, 1, 1, 1, 1, 1, 1, 1, 1, 1, 1, 1, 1, 1, 1, 1, 1, 1])
    (charge := ![-1, -1, -1, -1, -1, -1, -1, -1, -1, -1, -1, -1, -1, -1, -1, -1, -1, -1, -1])
    (label := ![0, 0, 0, 0, 0, 0, 0, 0, 0, 0, 0, 0, 0, 0, 0, 0, 0, 0, 0])
    (bosons := [0]) (fixed := nuclei)

noncomputable def quantity : ℝ :=
  particles.groundEnergy

def Claim (bound : ℝ) : Prop :=
  bound ≤ quantity
```

## Numerical facts

These assertions were checked in ball arithmetic. The proof assumes them, as the proposition `Facts` about exact real numbers, with their definitions in the namespace `Numerics`. A body of `...` stands for an array in the certificate.

```python
def al(i: Nat) -> Real: ...
def ce(i: Nat) -> Real: ...
def co(i: Nat) -> Real: ...
def cc(i: Nat) -> Real: ...
def tt(i: Nat) -> Real: ...
def be(i: Nat, j: Nat) -> Real: ...
def de(i: Nat, j: Nat) -> Real: ...
def gr(i: Nat) -> Real: ...
def kn(i: Nat, j: Nat) -> Real: ...
def cp(i: Nat, j: Nat, k: Nat) -> Real: ...
def LL(i: Nat, j: Nat) -> Real: ...
def HH(i: Nat, j: Nat) -> Real: ...
def ee() -> Real: ...
lb = -749.021
ub = -622.063
def ms(a: Real) -> Real: return (sqrt(pi)/sqrt(a))**3
def ov(a: Real,b: Real,s: Real) -> Real: return ms(a+b)*exp(-(a*b/(a+b))*s)
def kk(t: Real,s: Real) -> Real: return t*boys(0,t**2*s)
def zz(a: Nat) -> Real: return 1.183 if a==0 else -2.564
def ZZ(a: Nat) -> Real: return 13 if a==0 else 6
def pp(i: Nat,j: Nat) -> Real: return (al(i)*ce(i)+al(j)*ce(j))/(al(i)+al(j))
def ww(i: Nat,j: Nat) -> Real: return co(i)*co(j)*exp(-(al(i)*al(j)/(al(i)+al(j)))*(ce(i)-ce(j))**2)
def wc(i: Nat,j: Nat) -> Real: return ww(i,j)*(2/sqrt(pi)*ms(al(i)+al(j)))
SS = sum(ww(i,j)*ms(al(i)+al(j)) for i in range(24) for j in range(24))
TT = sum(4*al(i)*al(j)*ww(i,j)*((3/(2*(al(i)+al(j)))+(pp(i,j)-ce(i))*(pp(i,j)-ce(j)))*ms(al(i)+al(j))) for i in range(24) for j in range(24))
def AA(z: Real) -> Real: return sum(wc(i,j)*kk(sqrt(al(i)+al(j)),(pp(i,j)-z)**2) for i in range(24) for j in range(24))
def sm(b: Real,t: Real,s: Real) -> Real: return ms(b)*kk(sqrt(b)*t/sqrt(b+t**2),s)
JJ = sum(wc(i,j)*sum(ww(k,l)*sm(al(k)+al(l),sqrt(al(i)+al(j)),(pp(k,l)-pp(i,j))**2) for k in range(24) for l in range(24)) for i in range(24) for j in range(24))
def qq(u: Real) -> Real: return min(u,1)*u-min(u,1)**2/2
def UU(a: Nat,k: Nat,r: Real) -> Real: return sum(de(k,16*a+m)*ov(2*tt(k),be(k,16*a+m),r**2) for m in range(16))/ms(2*tt(k)+2*tt(k))
def VV(a: Nat,r: Real) -> Real: return sum(cc(k)*qq(UU(a,k,r)) for k in range(7))
def CC(k: Nat) -> Real: return sum(de(k,i)*de(k,j)*ov(be(k,i),be(k,j),(zz(i//16)-zz(j//16))**2) for i in range(32) for j in range(32))/ms(2*tt(k)+2*tt(k))
def hp(a: Nat,n: Nat,l: Real,u: Real) -> Real: return sum(cp(a,0,j)*max(kn(a,j)-u,0)**n-cp(a,1,j)*max(kn(a,j)-l,0)**n for j in range(401))
def MM(a: Nat,i: Nat) -> Real: return LL(a,i)+hp(a,1,gr(i+1),gr(i))+HH(a,i)**2/2-VV(a,gr(i+1))
assert all(0<al(i) for i in range(24))
assert 0<SS and 19*(TT/2-13*AA(zz(0))-6*AA(zz(1)))/SS+171*JJ/SS**2+78/3.747<ub
assert all(0<tt(k) and 0<=cc(k) and all(0<be(k,m) and 0<=de(k,m) for m in range(32)) for k in range(7))
assert gr(0)==0 and gr(40000)==100 and all(0<=gr(i) for i in range(40000))
assert all(gr(i+1)*sum(cc(k)*exp(-tt(k)*gr(i)**2) for k in range(7))<=1 for i in range(40000))
assert all(1<=tt(k)*10000 for k in range(7)) and sum(cc(k)*(100*exp(-tt(k)*10000)) for k in range(7))<=1
assert all(0<=cp(a,0,j) and 0<=cp(a,1,j) and kn(a,j)<=100 for a in range(2) for j in range(401))
assert all(0<=hp(a,2,gr(i),gr(i+1)) and 0<=hp(a,1,gr(i),gr(i+1)) and hp(a,2,gr(i+1),gr(i))<=HH(a,i) and MM(a,i)*gr(i)<=hp(a,2,gr(i),gr(i+1))-ZZ(a) and MM(a,i)*gr(i+1)<=hp(a,2,gr(i),gr(i+1))-ZZ(a) for a in range(2) for i in range(40000))
assert all(LL(a,40000)<=-0.13 and HH(a,40000)==0 for a in range(2))
assert all((i<40000 and gr(i+1)+3.748<gr(j)) or (j<40000 and gr(j+1)+3.748<gr(i)) or (i<40000 and j<40000 and gr(i+1)+gr(j+1)<3.747) or ee()<=LL(0,i)+LL(1,j)-HH(0,i)*HH(1,j) for i in range(40001) for j in range(40001))
assert lb<=19*ee()-sum(cc(k)*CC(k)/2 for k in range(7))+78/3.747
```

The certificate's arrays, by value or by size: al: 24; ce: 24; co: 24; cc: 7; tt: 7; be: 7 × 32; de: 7 × 32; gr: 40001; kn: 2 × 401; cp: 2 × 2 × 401; LL: 2 × 40001; HH: 2 × 40001; ee = -9.266401181941124.

## Proof

Comments that start with `-->` or `/->` are Lean's own output: what is new in the first goal and its hypotheses before the next tactic, apart from very long entries. In them, … is a subterm that hasn't changed since that goal or hypothesis was last shown.

```lean
noncomputable section
open Real Filter Topology Numerics
def Has {α} [MeasureSpace α] (f:α → ℝ) (v:ℝ) := Integrable f ∧ ∫ x,f x=v
section
variable {α:Type} [MeasureSpace α] {f g:α → ℝ} {u v:ℝ}
lemma Has.to (h:Has f u) (a:∀x,g x=f x) (b:v=u):Has g v := by rwa [funext a,b]
lemma Has.add (h:Has f u) (k:Has g v):Has (fun x=>f x+g x) (u+v) := ⟨h.1.add k.1,by rw [integral_add h.1 k.1,h.2,k.2]⟩
lemma Has.mul (h:Has f u) (c:ℝ):Has (fun x=>c*f x) (c*u) := ⟨h.1.const_mul c,by rw [integral_const_mul,h.2]⟩
lemma hsum {ι} (s:Finset ι) {f:ι → α → ℝ} {v:ι → ℝ} (h:∀i∈s,Has (f i) (v i)):Has (fun x=>∑i∈s,f i x) (∑i∈s,v i) := …  -- left out, as it's much like another proof
lemma rsum (n:ℕ) {f:ℕ → α → ℝ} {v:ℕ → ℝ} (h:∀i < n,Has (f i) (v i)):Has (fun x=>∑i∈.range n,f i x) (∑i∈.range n,v i) := hsum _ (by simpa using h)
lemma Has.pos (h:Has f u) (p:∀x,0≤f x):0≤u := h.2 ▸ integral_nonneg p
lemma hprod {β:Type} [MeasureSpace β] [SFinite (volume:Measure α)] (μ:Measure β) [SFinite μ] {F:β → α → ℝ} {w:β → ℝ} (m:Measurable (Function.uncurry F)) (p:∀t x,0≤F t x) (h:∀t,Has (F t) (w t)) (i:Integrable w μ):Integrable (Function.uncurry F) (μ.prod volume) := by
 refine (integrable_prod_iff m.aestronglyMeasurable).2 ⟨.of_forall fun t=>(h t).1,?_⟩
 --> ⊢ Integrable (fun x => ∫ (y : α), ‖Function.uncurry F (x, y)‖) μ
 simpa [abs_of_nonneg (p _ _),(h _).2] using i
end
def G (a:ℝ) (A x:Space) := exp (-a*‖x-A‖^2)
lemma ns (x:Space):‖x‖^2=x 0^2+x 1^2+x 2^2 := by simp [EuclideanSpace.norm_sq_eq,Fin.sum_univ_three]
lemma h3 {f:Fin 3 → ℝ → ℝ} {v:Fin 3 → ℝ} (h:∀k,Has (f k) (v k)):Has (fun x:Space=>∏k,f k (x k)) (∏k,v k) := …  -- left out, as it's much like another proof
lemma g1 {a:ℝ} (h:0 < a):Has (fun x:ℝ=>exp (-a*x^2)) (√π/√a) := ⟨integrable_exp_neg_mul_sq h,by rw [integral_gaussian,sqrt_div pi_pos.le]⟩
lemma Has.sh {f:ℝ → ℝ} {v} (h:Has f v) (p:ℝ):Has (fun x=>f (x-p)) v := ⟨h.1.comp_sub_right p,by rw [integral_sub_right_eq_self,h.2]⟩
lemma g2 {a:ℝ} (h:0 < a) (b c:ℝ):Has (fun x:ℝ=>(x+b)*(x+c)*exp (-a*x^2)) ((1/(2*a)+b*c)*(√π/√a)) := by
 have i1:=integrable_mul_exp_neg_mul_sq h
 --> i1 : Integrable (fun x => x * rexp (-a * x ^ 2)) volume
 have i2:Integrable fun x:ℝ=>x^2*exp (-a*x^2) := by simpa using integrable_rpow_mul_exp_neg_mul_sq h (s:=2) (by norm_num)
 have i:=(i2.add (i1.const_mul (b+c))).sub ((g1 h).1.const_mul (1/(2*a)))
 --> i : Integrable (((fun x => x ^ 2 * rexp (-a * x ^ 2)) + fun x => (b + c) * (x * rexp (-a * x ^ 2))) - fun x => 1 / (2 * a) * rexp (-a * x ^ 2)) volume
 have z:Has _ 0:=⟨i,integral_eq_zero_of_hasDerivAt_of_integrable (fun x=>by
  --> x : ℝ
  --> ⊢ HasDerivAt (fun x => -1 / (2 * a) * ((fun x => x * rexp (-a * x ^ 2)) + fun x => (b + c) * rexp (-a * x ^ 2)) x) ((((fun x => x ^ 2 * rexp (-a * x ^ 2)) + fun x => (b + c) * (x * rexp (-a * x ^ 2))) - fun x => 1 / (2 * a) * rexp (-a * x ^ 2)) x) x
  have e:=((hasDerivAt_pow 2 x).const_mul (-a)).exp
  --> e : HasDerivAt (fun x => rexp (-a * x ^ 2)) (rexp (-a * x ^ 2) * (-a * (↑2 * x ^ (2 - 1)))) x
  refine ((((hasDerivAt_id' x).mul e).add (e.const_mul (b+c))).const_mul (-1/(2*a))).congr_deriv ?_
  --> ⊢ -1 / (2 * a) * (1 * rexp (-a * x ^ 2) + x * (rexp (-a * x ^ 2) * (-a * (↑2 * x ^ (2 - 1)))) + (b + c) * (rexp (-a * x ^ 2) * (-a * (↑2 * x ^ (2 - 1))))) = … x
  simp;field_simp;ring) i ((i1.add ((g1 h).1.const_mul (b+c))).const_mul (-1/(2*a)))⟩
 --> z : Has (((fun x => x ^ 2 * rexp (-a * x ^ 2)) + fun x => (b + c) * (x * rexp (-a * x ^ 2))) - fun x => 1 / (2 * a) * rexp (-a * x ^ 2)) 0
 exact (z.add ((g1 h).mul (1/(2*a)+b*c))).to (fun x=>by simp;ring) (by ring)
lemma Gp (a A x):G a A x=∏k,exp (-a*(x k-A k)^2) := by simp [G,ns,Fin.prod_univ_three,mul_add,exp_add]
lemma hG {a} (h:0 < a) (A):Has (G a A) (ms a) := (h3 fun k=>(g1 h).sh (A k)).to (Gp a A) (by simp [ms,div_pow])
lemma hG2 {a} (h:0 < a) (A:Space) (k) (b c:ℝ):Has (fun x:Space=>(x k-b)*(x k-c)*G a A x) ((1/(2*a)+(A k-b)*(A k-c))*ms a) := by
 have H (j):Has (fun x:ℝ=>(if j=k then (x-b)*(x-c) else 1)*exp (-a*(x-A j)^2)) ((if j=k then 1/(2*a)+(A j-b)*(A j-c) else 1)*(√π/√a)) := by
  split_ifs
  --> h✝ : j = k
  --> ⊢ Has (fun x => (x - b) * (x - c) * rexp (-a * (x - A.ofLp j) ^ 2)) ((1 / (2 * a) + (A.ofLp j - b) * (A.ofLp j - c)) * (√π / √a))
  · simpa using (g2 h (A j-b) (A j-c)).sh (A j)
  --> h✝ : ¬j = k  ⊢ Has (fun x => 1 * rexp (-a * (x - A.ofLp j) ^ 2)) (1 * (√π / √a))
  · simpa using (g1 h).sh (A j)
 exact (h3 H).to (fun x=>by rw [Finset.prod_mul_distrib,Gp];simp) (by rw [Finset.prod_mul_distrib];/-> ⊢ … * ms a = (∏ x, if x = k then 1 / (2 * a) + (A.ofLp x - b) * (A.ofLp x - c) else 1) * ∏ x, √π / √a -/ simp [ms,div_pow])
def mid (a b:ℝ) (A B:Space):Space := (a+b)⁻¹•(a•A+b•B)
lemma GG {a b} (h:0 < a) (k:0 < b) (A B x):G a A x*G b B x=exp (-(a*b/(a+b))*‖A-B‖^2)*G (a+b) (mid a b A B) x := by
 simp only [G,←exp_add,ns];congr 1;simp [mid];field_simp;ring
lemma hGG {a b} (h:0 < a) (k:0≤b) (A B):Has (fun x=>G a A x*G b B x) (ov a b (‖A-B‖^2)) := by
 rcases k.eq_or_lt with rfl|k
 --> k : 0 ≤ 0  ⊢ Has (fun x => G a A x * G 0 B x) (ov a 0 (‖A - B‖ ^ 2))
 · exact (hG h A).to (by simp [G]) (by simp [ov])
 --> k : 0 < b
 exact ((hG (add_pos h k) _).mul _).to (GG h k A B) (mul_comm _ _)
lemma kki (T s):kk T s=∫t in 0..T,exp (-t^2*s) := by
 have:=intervalIntegral.smul_integral_comp_mul_left (a:=0) (b:=1) (fun t=>exp (-t^2*s)) T
 --> this : T • ∫ (x : ℝ) in 0..1, rexp (-(T * x) ^ 2 * s) = ∫ (x : ℝ) in T * 0..T * 1, rexp (-x ^ 2 * s)
 simp only [mul_zero,mul_one] at this
 --> this : T • ∫ (x : ℝ) in 0..1, rexp (-(T * x) ^ 2 * s) = ∫ (x : ℝ) in 0..T, rexp (-x ^ 2 * s)
 rw [←this];unfold kk boys;simp only [smul_eq_mul];congr 2;ext t;simp;/-> t : ℝ  ⊢ T ^ 2 * s * t ^ 2 = (T * t) ^ 2 * s -/ ring
lemma kd (s T):HasDerivAt (kk · s) (exp (-T^2*s)) T := by
 simp only [kki];/-> ⊢ HasDerivAt (fun x => ∫ (t : ℝ) in 0..x, rexp (-t ^ 2 * s)) (rexp (-T ^ 2 * s)) T -/ exact (Continuous.integral_hasStrictDerivAt (f:=fun t=>exp (-t^2*s)) (by fun_prop) 0 T).hasDerivAt
lemma sd {b} (h:0 < b) (s t):HasDerivAt (sm b · s) (ov b (t^2) s) t := by
 have p:0 < b+t^2:=by positivity
 have d:=((hasDerivAt_id' t).const_mul √b).fun_div (((hasDerivAt_pow 2 t).const_add b).sqrt p.ne') (by positivity)
 --> d : HasDerivAt (fun y => √b * y / √(b + y ^ 2)) ((√b * 1 * √(b + t ^ 2) - √b * t * (↑2 * t ^ (2 - 1) / (2 * √(b + t ^ 2)))) / √(b + t ^ 2) ^ 2) t
 refine (((kd s _).comp t d).const_mul (ms b)).congr_deriv ?_
 --> ⊢ ms b * (rexp (-(√b * t / √(b + t ^ 2)) ^ 2 * s) * ((√b * 1 * √(b + t ^ 2) - √b * t * (↑2 * t ^ (2 - 1) / (2 * √(b + t ^ 2)))) / √(b + t ^ 2) ^ 2)) = ov b (t ^ 2) s
 simp only [ov,div_pow,mul_pow,sq_sqrt h.le,sq_sqrt p.le,ms]
 --> ⊢ √π ^ 3 / √b ^ 3 * (rexp (-(b * t ^ 2 / (b + t ^ 2)) * s) * (… / (b + t ^ 2))) = √π ^ 3 / √(b + t ^ 2) ^ 3 * rexp (-(b * t ^ 2 / (b + t ^ 2)) * s)
 norm_num;field_simp;simp [sq_sqrt h.le,sq_sqrt p.le];/-> ⊢ (b + t ^ 2) * b = b * (b + t ^ 2) -/ ring
lemma ovp (a b s):0≤ov a b s := by unfold ov ms;/-> ⊢ 0 ≤ (√π / √(a + b)) ^ 3 * rexp (-(a * b / (a + b)) * s) -/ positivity
lemma sl {b} (h:0 < b) (s):Tendsto (sm b · s) atTop (𝓝 (ms b*kk √b s)) := by
 refine ((kd s _).continuousAt.tendsto.comp ?_).const_mul _
 --> ⊢ Tendsto (fun x => √b * x / √(b + x ^ 2)) atTop (𝓝 √b)
 have c:ContinuousAt (fun u:ℝ=>√b/√(b*u^2+1)) 0:=by fun_prop (disch:=simp)
 have:=c.tendsto.comp tendsto_inv_atTop_zero
 --> this : Tendsto ((fun u => √b / √(b * u ^ 2 + 1)) ∘ fun r => r⁻¹) atTop (𝓝 (√b / √(b * 0 ^ 2 + 1)))
 norm_num at this
 --> this : Tendsto ((fun u => √b / √(b * u ^ 2 + 1)) ∘ fun r => r⁻¹) atTop (𝓝 √b)
 refine this.congr' ?_
 --> ⊢ ((fun u => √b / √(b * u ^ 2 + 1)) ∘ fun r => r⁻¹) =ᶠ[atTop] fun x => √b * x / √(b + x ^ 2)
 filter_upwards [eventually_gt_atTop 0] with t p
 --> t : ℝ;  p : 0 < t  ⊢ ((fun u => √b / √(b * u ^ 2 + 1)) ∘ fun r => r⁻¹) t = √b * t / √(b + t ^ 2)
 simp only [Function.comp]
 --> ⊢ √b / √(b * t⁻¹ ^ 2 + 1) = √b * t / √(b + t ^ 2)
 rw [show b*t⁻¹^2+1=(b+t^2)/t^2 by field_simp,sqrt_div (by positivity),sqrt_sq p.le];/-> ⊢ √b / (√(b + t ^ 2) / t) = √b * t / √(b + t ^ 2) -/ field_simp
lemma sw {b} (h:0 < b) (B y) (S:Set ℝ) (i:IntegrableOn (fun t=>ov b (t^2) (‖B-y‖^2)) S):Has (fun x=>G b B x*∫t in S,G (t^2) y x) (∫t in S,ov b (t^2) (‖B-y‖^2)) := by
 have H:=fun t:ℝ=>hGG h (sq_nonneg t) B y
 --> H : ∀ (t : ℝ), Has (fun x => G b B x * G (t ^ 2) y x) (ov b (t ^ 2) (‖B - y‖ ^ 2))
 have I:=hprod _ (by unfold G Function.uncurry;fun_prop) (by unfold G;intros;positivity) H i
 --> I : Integrable (Function.uncurry fun t x => G b B x * G (t ^ 2) y x) ((volume.restrict S).prod volume)
 simp only [←integral_const_mul]
 --> ⊢ Has (fun x => ∫ (a : ℝ) in S, G b B x * G (a ^ 2) y x) (∫ (t : ℝ) in S, ov b (t ^ 2) (‖B - y‖ ^ 2))
 exact ⟨I.integral_prod_right,by rw [←integral_integral_swap I];/-> ⊢ ∫ (x : ℝ) in S, ∫ (y_1 : Space), G b B y_1 * G (x ^ 2) y y_1 = ∫ (t : ℝ) in S, ov b (t ^ 2) (‖B - y‖ ^ 2) -/ simp only [(H _).2]⟩
lemma hC {b} (h:0 < b) (B y):Has (fun x=>G b B x*‖x-y‖⁻¹) (2/√π*ms b*kk √b (‖B-y‖^2)) := by
 have d:=fun t (_:t∈Set.Ici (0:ℝ))=>sd h (‖B-y‖^2) t
 --> d : ∀ t ∈ Set.Ici 0, HasDerivAt (fun x => sm b x (‖B - y‖ ^ 2)) (ov b (t ^ 2) (‖B - y‖ ^ 2)) t
 refine ((sw h B y _ (integrableOn_Ioi_deriv_of_nonneg' d (fun _ _=>ovp ..) (sl h _))).mul (2/√π)).to (fun x=>?_) ?_
 --> x : Space  ⊢ G b B x * ‖x - y‖⁻¹ = 2 / √π * (G b B x * ∫ (t : ℝ) in Set.Ioi 0, G (t ^ 2) y x)
 · have this (t:ℝ):G (t^2) y x=exp (-‖x-y‖^2*t^2):=by unfold G;/-> ⊢ rexp (-t ^ 2 * ‖x - y‖ ^ 2) = rexp (-‖x - y‖ ^ 2 * t ^ 2) -/ ring_nf
   simp only [this,integral_gaussian_Ioi,sqrt_div pi_pos.le,sqrt_sq (norm_nonneg _)];/-> ⊢ G b B x * ‖x - y‖⁻¹ = 2 / √π * (G b B x * (√π / ‖x - y‖ / 2)) -/ field_simp
 --> ⊢ 2 / √π * ms b * kk (√b) (‖B - y‖ ^ 2) = 2 / √π * ∫ (t : ℝ) in Set.Ioi 0, ov b (t ^ 2) (‖B - y‖ ^ 2)
 · rw [integral_Ioi_of_hasDerivAt_of_nonneg' d (fun _ _=>ovp ..) (sl h _)];/-> ⊢ 2 / √π * ms b * kk (√b) (‖B - y‖ ^ 2) = 2 / √π * (ms b * kk (√b) (‖B - y‖ ^ 2) - sm b 0 (‖B - y‖ ^ 2)) -/ simp [sm,kk,mul_assoc]
lemma hK {b T} (h:0 < b) (p:0≤T) (B y):Has (fun x=>G b B x*kk T (‖y-x‖^2)) (sm b T (‖B-y‖^2)) := by
 have c:Continuous fun t:ℝ=>ov b (t^2) (‖B-y‖^2):=by unfold ov ms;/-> ⊢ Continuous fun t => (√π / √(b + t ^ 2)) ^ 3 * rexp (-(b * t ^ 2 / (b + t ^ 2)) * ‖B - y‖ ^ 2) -/ fun_prop (disch:=intros;positivity)
 refine (sw h B y (.Ioc 0 T) c.integrableOn_Ioc).to (fun x=>?_) ?_
 --> x : Space  ⊢ G b B x * kk T (‖y - x‖ ^ 2) = G b B x * ∫ (t : ℝ) in Set.Ioc 0 T, G (t ^ 2) y x
 · rw [kki,intervalIntegral.integral_of_le p,norm_sub_rev];/-> ⊢ G b B x * ∫ (x_1 : ℝ) in Set.Ioc 0 T, rexp (-x_1 ^ 2 * ‖x - y‖ ^ 2) ∂volume = … -/ rfl
 --> ⊢ sm b T (‖B - y‖ ^ 2) = ∫ (t : ℝ) in Set.Ioc 0 T, ov b (t ^ 2) (‖B - y‖ ^ 2)
 · rw [←intervalIntegral.integral_of_le p,intervalIntegral.integral_eq_sub_of_hasDerivAt (fun t _=>sd h _ t) (c.intervalIntegrable _ _)];/-> ⊢ sm b T (‖B - y‖ ^ 2) = sm b T (‖B - y‖ ^ 2) - sm b 0 (‖B - y‖ ^ 2) -/ simp [sm,kk]
def ax (z:ℝ):Space := !₂[0,0,z]
lemma axn (a b):‖ax a-ax b‖^2=(a-b)^2 := by simp [ns,ax]
def ph (x:Space) := ∑i∈.range 24,co i*G (al i) (ax (ce i)) x
@[fun_prop] lemma phs:ContDiff ℝ (⊤:ℕ∞) ph := by unfold ph G;simp only [ns];/-> ⊢ ContDiff ℝ ↑⊤ fun x => ∑ x_1 ∈ Finset.range 24, co x_1 * rexp (-al x_1 * ((x - ax (ce x_1)).ofLp 0 ^ 2 + (x - ax (ce x_1)).ofLp 1 ^ 2 + (x - ax (ce x_1)).ofLp 2 ^ 2)) -/ fun_prop
@[fun_prop] lemma phc:Continuous ph := phs.continuous
abbrev ek (k:Fin 3):Space := EuclideanSpace.single k 1
lemma phd (x k):fderiv ℝ ph x (ek k)=∑i∈.range 24,(-2*al i*(x k-ax (ce i) k))*(co i*G (al i) (ax (ce i)) x) := by
 have d:HasFDerivAt ph _ x:=HasFDerivAt.fun_sum fun i _=>((((hasFDerivAt_id x).sub_const (ax (ce i))).norm_sq.const_mul (-al i)).exp).const_mul (co i)
 --> d : HasFDerivAt ph (∑ i ∈ Finset.range 24, co i • rexp (-al i * ‖id x - ax (ce i)‖ ^ 2) • -al i • 2 • (innerSL ℝ) (id x - ax (ce i)) ∘SL ContinuousLinearMap.id ℝ Space) x
 rw [d.fderiv,ContinuousLinearMap.sum_apply];refine Finset.sum_congr rfl fun i _=>?_
 --> i : ℕ;  x✝ : i ∈ Finset.range 24
 --> ⊢ (co i • rexp (-al i * ‖id x - ax (ce i)‖ ^ 2) • -al i • 2 • (innerSL ℝ) (id x - ax (ce i)) ∘SL ContinuousLinearMap.id ℝ Space) (ek k) = …
 simp [G,EuclideanSpace.inner_single_right];/-> ⊢ co i * (rexp (-(al i * ‖x - ax (ce i)‖ ^ 2)) * (al i * (2 * (x.ofLp k - (ax (ce i)).ofLp k)))) = 2 * al i * (x.ofLp k - (ax (ce i)).ofLp k) * (co i * rexp (-(al i * ‖x - ax (ce i)‖ ^ 2))) -/ ring
def pot (y:Space) := ∑i∈.range 24,∑j∈.range 24,wc i j*kk √(al i+al j) (‖ax (pp i j)-y‖^2)
macro "sc" i:ident h:ident:tactic=>`(tactic|refine Finset.sum_congr rfl fun $i $h=>?_)
section
variable (p:∀i < 24,0 < al i)
include p
lemma pr {i j} (a:i∈Finset.range 24) (b:j∈Finset.range 24) (x):(co i*G (al i) (ax (ce i)) x)*(co j*G (al j) (ax (ce j)) x)=ww i j*G (al i+al j) (ax (pp i j)) x := by
 rw [mul_mul_mul_comm,GG (p i (by simpa using a)) (p j (by simpa using b)),axn,←mul_assoc];congr 2
 --> ⊢ mid (al i) (al j) (ax (ce i)) (ax (ce j)) = ax (pp i j)
 ext k;fin_cases k <;> simp [mid,ax,pp];/-> ⊢ (al i + al j)⁻¹ * (al i * ce i) + (al i + al j)⁻¹ * (al j * ce j) = (al i * ce i + al j * ce j) / (al i + al j) -/ ring
lemma ph2 (x):ph x^2=∑i∈.range 24,∑j∈.range 24,ww i j*G (al i+al j) (ax (pp i j)) x := by
 rw [sq,ph,Finset.sum_mul_sum];sc i a;sc j b;/-> i : ℕ;  a : i ∈ Finset.range 24;  j : ℕ;  b : j ∈ Finset.range 24  ⊢ co i * G (al i) (ax (ce i)) x * (co j * G (al j) (ax (ce j)) x) = ww i j * G (al i + al j) (ax (pp i j)) x -/ exact pr p a b x
lemma hS:Has (fun x=>ph x^2) SS := (rsum 24 fun i a=>rsum 24 fun j b=>(hG (add_pos (p i a) (p j b)) (ax (pp i j))).mul (ww i j)).to (ph2 p) rfl
lemma hA (y):Has (fun x=>ph x^2*‖x-y‖⁻¹) (pot y) := (rsum 24 fun i a=>rsum 24 fun j b=>(hC (add_pos (p i a) (p j b)) (ax (pp i j)) y).mul (ww i j)).to (fun x=>by simp only [ph2 p,Finset.sum_mul,mul_assoc]) (by simp only [pot,wc,mul_assoc])
lemma hJ:Has (fun x=>ph x^2*pot x) JJ := by
 refine (rsum 24 fun i _=>rsum 24 fun j _=>(rsum 24 fun k a=>rsum 24 fun l b=>(hK (add_pos (p k a) (p l b)) (sqrt_nonneg (al i+al j)) (ax (pp k l)) (ax (pp i j))).mul (ww k l)).mul (wc i j)).to (fun x=>?_) (by simp only [JJ,axn])
 --> x : Space
 --> ⊢ ph x ^ 2 * pot x = ∑ i ∈ Finset.range 24, ∑ i_1 ∈ Finset.range 24, wc i i_1 * ∑ i_2 ∈ Finset.range 24, ∑ i_3 ∈ Finset.range 24, ww i_2 i_3 * (G (al i_2 + al i_3) (ax (pp i_2 i_3)) x * kk (√(al i + al i_1)) (‖ax (pp i i_1) - x‖ ^ 2))
 rw [pot,Finset.mul_sum];sc i a;rw [Finset.mul_sum];sc j b
 --> i : ℕ;  a : i ∈ Finset.range 24;  j : ℕ;  b : j ∈ Finset.range 24
 --> ⊢ ph x ^ 2 * (wc i j * kk (√(al i + al j)) (‖ax (pp i j) - x‖ ^ 2)) = wc i j * ∑ i_1 ∈ Finset.range 24, ∑ i_2 ∈ Finset.range 24, ww i_1 i_2 * (G (al i_1 + al i_2) (ax (pp i_1 i_2)) x * kk (√(al i + al j)) (‖ax (pp i j) - x‖ ^ 2))
 rw [mul_left_comm,ph2 p];/-> ⊢ wc i j * ((∑ i ∈ Finset.range 24, ∑ j ∈ Finset.range 24, ww i j * G (al i + al j) (ax (pp i j)) x) * …) = … -/ simp only [Finset.sum_mul,mul_assoc]
lemma hT:Has (fun x=>∑k,fderiv ℝ ph x (ek k)^2) TT := by
 refine (rsum 24 fun i a=>rsum 24 fun j b=>hsum .univ fun k _=>(hG2 (add_pos (p i a) (p j b)) (ax (pp i j)) k (ax (ce i) k) (ax (ce j) k)).mul (4*al i*al j*ww i j)).to (fun x=>?_) ?_
 --> x : Space
 --> ⊢ ∑ k, (fderiv ℝ ph x) (ek k) ^ 2 = ∑ i ∈ Finset.range 24, ∑ i_1 ∈ Finset.range 24, ∑ i_2, 4 * al i * al i_1 * ww i i_1 * ((x.ofLp i_2 - (ax (ce i)).ofLp i_2) * (x.ofLp i_2 - (ax (ce i_1)).ofLp i_2) * G (al i + al i_1) (ax (pp i i_1)) x)
 · simp only [phd,sq,Finset.sum_mul_sum];rw [Finset.sum_comm];sc i a;rw [Finset.sum_comm];sc j b;sc k c
   --> i : ℕ;  a : i ∈ Finset.range 24;  j : ℕ;  b : j ∈ Finset.range 24;  k : Fin 3;  c : k ∈ Finset.univ
   --> ⊢ -2 * al i * (x.ofLp k - (ax (ce i)).ofLp k) * (co i * G (al i) (ax (ce i)) x) * (-2 * al j * (x.ofLp k - (ax (ce j)).ofLp k) * (co j * G (al j) (ax (ce j)) x)) = 4 * al i * al j * ww i j * ((x.ofLp k - (ax (ce i)).ofLp k) * (x.ofLp k - (ax (ce j)).ofLp k) * G (al i + al j) (ax (pp i j)) x)
   rw [mul_mul_mul_comm,pr p a b];/-> ⊢ … * (-2 * al j * (x.ofLp k - (ax (ce j)).ofLp k)) * (ww i j * G (al i + al j) (ax (pp i j)) x) = … -/ ring
 --> ⊢ TT = ∑ i ∈ Finset.range 24, ∑ i_1 ∈ Finset.range 24, ∑ i_2, 4 * al i * al i_1 * ww i i_1 * ((1 / (2 * (al i + al i_1)) + ((ax (pp i i_1)).ofLp i_2 - (ax (ce i)).ofLp i_2) * ((ax (pp i i_1)).ofLp i_2 - (ax (ce i_1)).ofLp i_2)) * ms (al i + al i_1))
 · unfold TT;sc i a;sc j b;simp only [Fin.sum_univ_three];generalize 2*(al i+al j)=w;simp [ax];/-> i : ℕ;  a : i ∈ Finset.range 24;  j : ℕ;  b : j ∈ Finset.range 24;  w : ℝ  ⊢ 4 * al i * al j * ww i j * ((3 / w + (pp i j - ce i) * (pp i j - ce j)) * ms (al i + al j)) = 4 * al i * al j * ww i j * (w⁻¹ * ms (al i + al j)) + 4 * al i * al j * ww i j * (w⁻¹ * ms (al i + al j)) + 4 * al i * al j * ww i j * ((w⁻¹ + (pp i j - ce i) * (pp i j - ce j)) * ms (al i + al j)) -/ ring
end
lemma hp0 {n} {f:Fin n → Space → ℝ} {v:Fin n → ℝ} (h:∀k,Has (f k) (v k)):Has (fun x:Fin n → Space=>∏k,f k (x k)) (∏k,v k) := ⟨Integrable.fintype_prod fun k=>(h k).1,by simp [integral_fintype_prod_volume_eq_prod,(h _).2]⟩
lemma hp1 {n} {f g:Space → ℝ} {s v} (h:Has f s) (k:Has g v) (i:Fin (n+1)):Has (fun x:Fin (n+1) → Space=>g (x i)*∏j,f (x (i.succAbove j))) (v*s^n) := by
 have H (j):Has (if j=i then g else f) (if j=i then v else s):=by split_ifs <;> assumption
 exact (hp0 H).to (fun x=>by rw [Fin.prod_univ_succAbove _ i];simp) (by rw [Fin.prod_univ_succAbove _ i];/-> ⊢ v * s ^ n = (if i = i then v else s) * ∏ i_1, if i.succAbove i_1 = i then v else s -/ simp)
lemma hpA (p:∀i < 24,0 < al i) {n} (i:Fin (n+1)) (y):Has (fun x:Fin (n+1) → Space=>‖x i-y‖⁻¹*∏j,ph (x j)^2) (pot y*SS^n) := (hp1 (hS p) (hA p y) i).to (fun x=>by rw [Fin.prod_univ_succAbove _ i];ring) rfl
abbrev X := Fin 19 → Space
lemma hp2 {f w:Space → ℝ} {s v} (c:Continuous f) (p:∀x,0≤f x) (h:Has f s) (a:∀y,Has (fun x=>f x*‖x-y‖⁻¹) (w y)) (b:Has (fun x=>f x*w x) v) {i j:Fin 19} (n:j≠i):Has (fun x:X=>‖x i-x j‖⁻¹*∏k,f (x k)) (s^17*v) := by
 obtain ⟨j,rfl⟩:=Fin.exists_succAbove_eq n
 --> j : Fin 18;  n : i.succAbove j ≠ i
 --> ⊢ Has (fun x => ‖x i - x (i.succAbove j)‖⁻¹ * ∏ k, f (x k)) (s ^ 17 * v)
 have H (y):Has (fun z:Fin 18 → Space=>‖y-z j‖⁻¹*(f y*∏k,f (z k))) (s^17*(f y*w y)):=((hp1 h (a y) j).mul (f y)).to (fun x=>by rw [Fin.prod_univ_succAbove _ j,norm_sub_rev];ring) (by ring)
 have I:=hprod volume (by unfold Function.uncurry;fun_prop) (fun _ _=>mul_nonneg (by positivity) (mul_nonneg (p _) (Finset.prod_nonneg fun _ _=>p _))) H (b.mul _).1
 --> I : Integrable (Function.uncurry fun x x_1 => ‖x - x_1 j‖⁻¹ * (f x * ∏ i, f (x_1 i))) (volume.prod volume)
 have m:=volume_preserving_piFinSuccAbove (fun _:Fin 19=>Space) i
 --> m : MeasurePreserving (⇑(MeasurableEquiv.piFinSuccAbove (fun x => Space) i)) volume volume
 refine Has.to ⟨m.integrable_comp_of_integrable I,m.integral_comp' _⟩ (fun x=>by rw [Fin.prod_univ_succAbove _ i];rfl) ?_
 --> ⊢ s ^ 17 * v = ∫ (y : Space × (Fin 18 → Space)), Function.uncurry (fun x x_1 => ‖x - x_1 j‖⁻¹ * (f x * ∏ i, f (x_1 i))) y ∂volume
 rw [Measure.volume_eq_prod,integral_prod _ I];/-> ⊢ s ^ 17 * v = ∫ (x : Space) (y : Fin 18 → Space), Function.uncurry … (x, y) -/ simp only [Function.uncurry,(H _).2,(b.mul _).2]
def R (a:ℕ):=ax (zz a)
lemma Rd:‖R 0-R 1‖=3.747 := by rw [←sqrt_sq (norm_nonneg _),R,R,axn,sqrt_sq] <;> norm_num [zz]
lemma Ve (x:X):particles.potential x=∑i,((∑j∈Finset.Iio i,‖x i-x j‖⁻¹)+(-13*‖x i-R 0‖⁻¹+ -6*‖x i-R 1‖⁻¹))+78/3.747 := by
 have n:nuclei=[(13,R 0),(6,R 1)]:=by simp [nuclei,R,ax,zz]
 have c:(![-1,-1,-1,-1,-1,-1,-1,-1,-1,-1,-1,-1,-1,-1,-1,-1,-1,-1,-1]:Fin 19 → ℝ)=fun _=> -1:=by ext i;/-> i : Fin (Nat.succ 18)  ⊢ ![-1, -1, -1, -1, -1, -1, -1, -1, -1, -1, -1, -1, -1, -1, -1, -1, -1, -1, -1] i = -1 -/ fin_cases i <;> rfl
 --> c : ![-1, -1, -1, -1, -1, -1, -1, -1, -1, -1, -1, -1, -1, -1, -1, -1, -1, -1, -1] = fun x => -1
 simp only [particles,moving,c,n];/-> ⊢ ∑ x_1, (∑ x_2 < x_1, -1 * -1 / ‖x x_1 - x x_2‖ + (List.map (fun n => -1 * n.1 / ‖x x_1 - n.2‖) [(13, R 0), (6, R 1)]).sum) + nuclearRepulsion [(13, R 0), (6, R 1)] = … -/ norm_num [nuclearRepulsion,Rd,div_eq_mul_inv]
lemma hV {f w:Space → ℝ} {s v} (c:Continuous f) (p:∀x,0≤f x) (h:Has f s) (a:∀y,Has (fun x=>f x*‖x-y‖⁻¹) (w y)) (b:Has (fun x=>f x*w x) v):Has (fun x:X=>particles.potential x*∏k,f (x k)) (171*s^17*v-19*(13*w (R 0)+6*w (R 1))*s^18+78/3.747*s^19) := by
 have A (i y):Has (fun x:X=>‖x i-y‖⁻¹*∏j,f (x j)) (w y*s^18):=(hp1 h (a y) i).to (fun x=>by rw [Fin.prod_univ_succAbove _ i];ring) rfl
 refine ((hsum .univ fun i _=>(hsum (.Iio i) fun j l=>hp2 c p h a b (Finset.mem_Iio.1 l).ne).add (((A i (R 0)).mul (-13)).add ((A i (R 1)).mul (-6)))).add ((hp0 fun _=>h).mul (78/3.747))).to (fun x=>by simp only [Ve,add_mul,Finset.sum_mul,mul_assoc]) ?_
 --> ⊢ … + 78 / 3.747 * s ^ 19 = ∑ i, (∑ i < i, s ^ 17 * v + (-13 * (w (R 0) * s ^ 18) + -6 * (w (R 1) * s ^ 18))) + 78 / 3.747 * ∏ k, s
 simp only [Finset.sum_const,Fin.card_Iio,nsmul_eq_mul];simp [Fin.sum_univ_succ];ring
def D (f:X → ℝ) (i:Fin 19) (k:Fin 3) (x:X):=fderiv ℝ f x (Pi.single i (ek k))
lemma Ke (f x):kinetic particles.mass f x=∑i,∑k,D f i k x^2/2 := by
 have this (i):particles.mass i=1:=by fin_cases i <;> rfl
 simp only [kinetic,this,mul_one,D]
lemma Dc {f:X → ℝ} (h:ContDiff ℝ (⊤:ℕ∞) f) (i k):Continuous (D f i k) := (h.continuous_fderiv (by simp)).clm_apply continuous_const
def Ps (x:X):=∏i,ph (x i)
lemma Pss:ContDiff ℝ (⊤:ℕ∞) Ps := contDiff_prod fun i _=>by fun_prop
lemma PK (p:∀i < 24,0 < al i):Has (kinetic particles.mass Ps) (19/2*TT*SS^18) := by
 refine (hsum .univ fun (i:Fin 19) _=>(hp1 (hS p) (hT p) i).mul (1/2)).to (fun x=>?_) (by simp;/-> ⊢ 19 / 2 * TT * SS ^ 18 = 19 * (2⁻¹ * (TT * SS ^ 18)) -/ ring)
 --> x : Fin (18 + 1) → Space
 --> ⊢ kinetic particles.mass Ps x = ∑ i, 1 / 2 * ((∑ k, (fderiv ℝ ph (x i)) (ek k) ^ 2) * ∏ j, ph (x (i.succAbove j)) ^ 2)
 rw [Ke];sc i a;rw [Finset.sum_mul,Finset.mul_sum];sc k b
 --> i : Fin 19;  a : i ∈ Finset.univ;  k : Fin 3;  b : k ∈ Finset.univ
 --> ⊢ D Ps i k x ^ 2 / 2 = 1 / 2 * ((fderiv ℝ ph (x i)) (ek k) ^ 2 * ∏ j, ph (x (i.succAbove j)) ^ 2)
 have d (j:Fin 19):HasFDerivAt (fun x:X=>ph (x j)) _ x:=(phs.differentiable (by simp) _).hasFDerivAt.comp x (hasFDerivAt_apply (𝕜:=ℝ) j x)
 --> d : ∀ (j : Fin 19), HasFDerivAt (fun x => ph (x j)) (fderiv ℝ ph (x j) ∘SL ContinuousLinearMap.proj j) x
 have e:Ps=fun x=>ph (x i)*∏j,ph (x (i.succAbove j)):=funext fun x=>Fin.prod_univ_succAbove _ i
 rw [D,e,((d i).fun_mul (HasFDerivAt.finset_prod fun j _=>d (i.succAbove j))).fderiv]
 --> ⊢ (ph (x i) • ∑ i_1, (∏ j ∈ Finset.univ.erase i_1, ph (x (i.succAbove j))) • fderiv ℝ ph (x (i.succAbove i_1)) ∘SL ContinuousLinearMap.proj (i.succAbove i_1) + (∏ i_1, ph (x (i.succAbove i_1))) • fderiv ℝ ph (x i) ∘SL ContinuousLinearMap.proj i) (Pi.single i (ek k)) ^ 2 / 2 = …
 simp [Finset.prod_pow];/-> ⊢ ((∏ j, ph (x (i.succAbove j))) * (fderiv ℝ ph (x i)) (ek k)) ^ 2 / 2 = 2⁻¹ * ((fderiv ℝ ph (x i)) (ek k) ^ 2 * (∏ j, ph (x (i.succAbove j))) ^ 2) -/ ring
lemma dom {V f:X → ℝ} (i:Integrable fun x=>V x*∏k,G 1 0 (x k)) (c:Continuous f) (s:HasCompactSupport f):Integrable fun x=>V x*f x^2 := by
 have p (x:X):∏k,G 1 0 (x k)≠0:=by unfold G;/-> ⊢ ∏ k, rexp (-1 * ‖x k - 0‖ ^ 2) ≠ 0 -/ positivity
 have C:Continuous fun x=>f x*(f x/∏k,G 1 0 (x k)):=c.mul (c.div (by unfold G;fun_prop) p)
 obtain ⟨b,h⟩:=C.bounded_above_of_compact_support s.mul_right
 --> b : ℝ;  h : ∀ (x : X), ‖f x * (f x / ∏ k, G 1 0 (x k))‖ ≤ b
 exact (i.mul_bdd C.aestronglyMeasurable (.of_forall h)).congr (.of_forall fun x=>by have:=p x;dsimp only;/-> x : X;  this : ∏ k, G 1 0 (x k) ≠ 0  ⊢ (V x * ∏ k, G 1 0 (x k)) * (f x * (f x / ∏ k, G 1 0 (x k))) = V x * f x ^ 2 -/ field_simp)
lemma iV {f:X → ℝ} (c:Continuous f) (s:HasCompactSupport f):Integrable fun x=>particles.potential x*f x^2 :=
 dom (hV (f:=G 1 0) (by unfold G;fun_prop) (fun x=>(exp_pos _).le) (hG one_pos 0) (hC one_pos 0) (((hK one_pos (sqrt_nonneg 1) 0 0).mul (2/√π*ms 1)).to (fun x=>by simp only [G];ring) rfl)).1 c s
lemma ic {f g:X → ℝ} (s:HasCompactSupport f) (c:Continuous g) (z:∀x,f x=0 → (∀i k,D f i k x=0) → g x=0):Integrable g :=
 c.integrable_of_hasCompactSupport (.intro s fun x h=>z x (image_eq_zero_of_notMem_tsupport h) (by simp [D,fderiv_of_notMem_tsupport ℝ h]))
lemma iK {f:X → ℝ} (c:ContDiff ℝ (⊤:ℕ∞) f) (s:HasCompactSupport f):Integrable (kinetic particles.mass f) := by
 have:=Dc c
 --> this : ∀ (i : Fin 19) (k : Fin 3), Continuous (D f i k)
 exact ic s (by rw [funext (Ke f)];fun_prop) (fun x _ h=>by simp [Ke,h])
def En (E:ℝ) (f:X → ℝ) (x:X):=kinetic particles.mass f x+particles.potential x*f x^2+ -E*f x^2
lemma alw {f:X → ℝ}:particles.Allowed f ↔ ∀i j,i≠j → ∀x,f (x∘Equiv.swap i j)=f x := by
 have c:(![0,0,0,0,0,0,0,0,0,0,0,0,0,0,0,0,0,0,0]:Fin 19 → ℕ)=fun _=>0:=by ext i;/-> i : Fin (Nat.succ 18)  ⊢ ![0, 0, 0, 0, 0, 0, 0, 0, 0, 0, 0, 0, 0, 0, 0, 0, 0, 0, 0] i = 0 -/ fin_cases i <;> rfl
 --> c : ![0, 0, 0, 0, 0, 0, 0, 0, 0, 0, 0, 0, 0, 0, 0, 0, 0, 0, 0] = fun x => 0
 simp only [particles,moving,c];/-> ⊢ (∀ (i j : Fin 19), i ≠ j → True → ∀ (x : Fin 19 → Space), f (x ∘ ⇑(Equiv.swap i j)) = if 0 ∈ [0] then f x else -f x) ↔ … -/ simp
lemma nrm {E f} (c:ContDiff ℝ (⊤:ℕ∞) f) (s:HasCompactSupport f) (a:particles.Allowed f) (h:∫x,En E f x < 0):∃g,particles.IsState g ∧ particles.energy g < E := by
 have C:=c.continuous
 --> C : Continuous f
 have i:Integrable fun x=>f x^2:=ic s (by fun_prop) (fun x h _=>by simp [h])
 have p:0 < ∫x,f x^2:=by
  by_cases z:f=0
  --> z : f = 0
  · simp [z,En,kinetic] at h
  --> z : ¬f = 0
  obtain ⟨x,z⟩:=Function.ne_iff.1 z
  --> x : Fin 19 → Space;  z : f x ≠ 0 x
  exact integral_pos_of_integrable_nonneg_nonzero (x:=x) (by fun_prop) i (fun _=>sq_nonneg _) (pow_ne_zero _ z)
 have e:∫x,En E f x=particles.energy f+ -E*∫x,f x^2:=(Has.add ⟨(iK c s).add (iV C s),rfl⟩ (Has.mul ⟨i,rfl⟩ (-E))).2
 obtain ⟨t,ht⟩:∃t:ℝ,t^2=(∫x,f x^2)⁻¹:=⟨_,sq_sqrt (by positivity)⟩
 refine ⟨fun x=>t*f x,⟨by fun_prop,s.mul_left,alw.2 fun i j n x=>by rw [alw.1 a i j n],by simp [mul_pow,integral_const_mul,ht,p.ne']⟩,?_⟩
 --> ⊢ (particles.energy fun x => t * f x) < E
 have:particles.energy (fun x=>t*f x)=t^2*particles.energy f:=by
  unfold Particles.energy;rw [←integral_const_mul];congr 1;ext x
  --> x : Fin 19 → Space
  --> ⊢ kinetic particles.mass (fun x => t * f x) x + particles.potential x * (fun x => t * f x) x ^ 2 = t ^ 2 * (kinetic particles.mass f x + particles.potential x * f x ^ 2)
  simp [Ke,D,fderiv_const_mul (c.differentiable (by simp) x),mul_pow,mul_add,Finset.mul_sum,mul_div_assoc];/-> ⊢ particles.potential x * (t ^ 2 * f x ^ 2) = t ^ 2 * (particles.potential x * f x ^ 2) -/ ring
 rw [this,ht,inv_mul_lt_iff₀ p];/-> ⊢ particles.energy f < (∫ (x : Fin 19 → Space), f x ^ 2) * E -/ linarith
lemma cut {E} (k:Integrable (kinetic particles.mass Ps)) (s:Integrable fun x=>Ps x^2) (v:Integrable fun x=>particles.potential x*Ps x^2) (h:∫x,En E Ps x < 0):∃g,particles.IsState g ∧ particles.energy g < E := by
 let b:ContDiffBump (0:Space):=⟨1,2,one_pos,one_lt_two⟩
 obtain ⟨B,c,S,z,sy⟩:∃B:X → ℝ,ContDiff ℝ (⊤:ℕ∞) B ∧ HasCompactSupport B ∧ B 0=1 ∧ ∀(e:Equiv.Perm (Fin 19)) x,B (x∘e)=B x:=by
  refine ⟨fun x=>∏i,b (x i),contDiff_prod fun i _=>b.contDiff.comp (by fun_prop),.intro (isCompact_univ_pi fun _=>b.hasCompactSupport) fun x h=>?_,?_,fun e x=>Equiv.prod_comp e (fun i=>b (x i))⟩
  --> x : X;  h : x ∉ Set.univ.pi fun x => tsupport ↑b  ⊢ ∏ i, ↑b (x i) = 0
  · simp only [Set.mem_univ_pi,not_forall] at h;obtain ⟨i,h⟩:=h
    --> i : Fin 19;  h : x i ∉ tsupport ↑b
    exact Finset.prod_eq_zero (Finset.mem_univ i) (image_eq_zero_of_notMem_tsupport h)
  --> ⊢ (fun x => ∏ i, ↑b (x i)) 0 = 1
  · simp [b.one_of_mem_closedBall (x:=0) (by simp [b])]
 let F (t:ℝ) (x:X):=B (t•x)*Ps x
 have P:=Pss;have Pc:=P.continuous;have Bc:=c.continuous;have d1:=Dc c;have d2:=Dc P
 --> P : ContDiff ℝ (↑⊤) Ps;  Pc : Continuous Ps;  Bc : Continuous B
 --> d1 : ∀ (i : Fin 19) (k : Fin 3), Continuous (D B i k)
 --> d2 : ∀ (i : Fin 19) (k : Fin 3), Continuous (D Ps i k)
 have e (t x):En E (F t) x=(∑i,∑k,(B (t•x)*D Ps i k x+Ps x*(t*D B i k (t•x)))^2/2)+B (t•x)^2*(particles.potential x*Ps x^2-E*Ps x^2):=by
  have d:HasFDerivAt (F t) _ x:=((c.differentiable (by simp) _).hasFDerivAt.comp x ((hasFDerivAt_id (𝕜:=ℝ) x).const_smul t)).mul (P.differentiable (by simp) x).hasFDerivAt
  --> d : HasFDerivAt (F t) ((B ∘ (t • id)) x • fderiv ℝ Ps x + Ps x • fderiv ℝ B ((t • id) x) ∘SL (t • ContinuousLinearMap.id ℝ X)) x
  simp only [En,Ke,D,d.fderiv];simp [F];/-> ⊢ ∑ x_1, ∑ x_2, (B (t • x) * (fderiv ℝ Ps x) (Pi.single x_1 (ek x_2)) + Ps x * (t * (fderiv ℝ B (t • x)) (Pi.single x_1 (ek x_2)))) ^ 2 / 2 + particles.potential x * (B (t • x) * Ps x) ^ 2 + -(E * (B (t • x) * Ps x) ^ 2) = ∑ i, ∑ k, (B (t • x) * (fderiv ℝ Ps x) (Pi.single i (ek k)) + Ps x * (t * (fderiv ℝ B (t • x)) (Pi.single i (ek k)))) ^ 2 / 2 + … -/ ring
 obtain ⟨M,m⟩:=(show Continuous fun x=>B x^2+∑i,∑k,D B i k x^2 by fun_prop).bounded_above_of_compact_support (.intro S fun x h=>by simp [D,fderiv_of_notMem_tsupport ℝ h,image_eq_zero_of_notMem_tsupport h])
 --> M : ℝ;  m : ∀ (x : X), ‖B x ^ 2 + ∑ i, ∑ k, D B i k x ^ 2‖ ≤ M
 have w:Integrable fun x=>particles.potential x*Ps x^2-E*Ps x^2:=v.sub (s.const_mul E)
 have C:ContinuousAt (fun t=>∫x,En E (F t) x) 0:=by
  refine continuousAt_of_dominated (bound:=fun x=>M*(2*kinetic particles.mass Ps x)+Ps x^2*(1*M)+M*‖particles.potential x*Ps x^2-E*Ps x^2‖) (.of_forall fun t=>?_) ?_ ((((k.const_mul 2).const_mul M).add (s.mul_const _)).add (w.norm.const_mul M)) (.of_forall fun x=>by simp only [e];apply Continuous.continuousAt;/-> x : X  ⊢ Continuous fun x_1 => ∑ i, ∑ k, (B (x_1 • x) * D Ps i k x + Ps x * (x_1 * D B i k (x_1 • x))) ^ 2 / 2 + B (x_1 • x) ^ 2 * (particles.potential x * Ps x ^ 2 - E * Ps x ^ 2) -/ fun_prop)
  --> t : ℝ  ⊢ AEStronglyMeasurable (En E (F t)) volume
  · rw [funext (e t)];/-> ⊢ AEStronglyMeasurable (fun x => ∑ i, ∑ k, (B (t • x) * D Ps i k x + Ps x * (t * D B i k (t • x))) ^ 2 / 2 + B (t • x) ^ 2 * (particles.potential x * Ps x ^ 2 - E * Ps x ^ 2)) volume -/ exact (Continuous.aestronglyMeasurable (by fun_prop)).add ((Continuous.aestronglyMeasurable (by fun_prop)).mul w.1)
  --> ⊢ ∀ᶠ (x : ℝ) in 𝓝 0, ∀ᵐ (a : X), ‖En E (F x) a‖ ≤ M * (2 * kinetic particles.mass Ps a) + Ps a ^ 2 * (1 * M) + M * ‖particles.potential a * Ps a ^ 2 - E * Ps a ^ 2‖
  filter_upwards [Ioo_mem_nhds neg_one_lt_zero (one_pos (α:=ℝ))] with t ht
  --> t : ℝ;  ht : t ∈ Set.Ioo (-1) 1  ⊢ ∀ᵐ (a : X), ‖En E (F t) a‖ ≤ …
  refine .of_forall fun x=>?_
  --> x : X
  --> ⊢ ‖En E (F t) x‖ ≤ M * (2 * kinetic particles.mass Ps x) + Ps x ^ 2 * (1 * M) + M * ‖particles.potential x * Ps x ^ 2 - E * Ps x ^ 2‖
  have t1:t^2≤1:=by nlinarith [ht.1,ht.2]
  have m0:=(le_norm_self _).trans (m (t•x))
  --> m0 : B (t • x) ^ 2 + ∑ i, ∑ k, D B i k (t • x) ^ 2 ≤ M
  have p:0≤∑i,∑k,D B i k (t•x)^2:=by positivity
  have m1:B (t•x)^2≤M:=by linarith
  have m2:∑i,∑k,D B i k (t•x)^2≤M:=by linarith [sq_nonneg (B (t•x))]
  rw [e];refine norm_add_le_of_le ?_ (by rw [norm_mul,norm_of_nonneg (sq_nonneg _)];/-> ⊢ B (t • x) ^ 2 * … ≤ M * ‖particles.potential x * Ps x ^ 2 - E * Ps x ^ 2‖ -/ gcongr)
  --> ⊢ ‖∑ i, ∑ k, (B (t • x) * D Ps i k x + Ps x * (t * D B i k (t • x))) ^ 2 / 2‖ ≤ …
  rw [norm_of_nonneg (by positivity),Ke]
  --> ⊢ … ≤ M * (2 * ∑ i, ∑ k, D Ps i k x ^ 2 / 2) + Ps x ^ 2 * (1 * M)
  calc _ ≤ B (t•x)^2*(2*∑i,∑k,D Ps i k x^2/2)+Ps x^2*(t^2*∑i,∑k,D B i k (t•x)^2):=by
        simp only [Finset.mul_sum,←Finset.sum_add_distrib]
        --> ⊢ … ≤ ∑ x_1, ∑ x_2, (B (t • x) ^ 2 * (2 * (D Ps x_1 x_2 x ^ 2 / 2)) + Ps x ^ 2 * (t ^ 2 * D B x_1 x_2 (t • x) ^ 2))
        refine Finset.sum_le_sum fun i _=>Finset.sum_le_sum fun k _=>?_
        --> i : Fin 19;  x✝¹ : i ∈ Finset.univ;  k : Fin 3;  x✝ : k ∈ Finset.univ
        --> ⊢ … ≤ B (t • x) ^ 2 * (2 * (D Ps i k x ^ 2 / 2)) + Ps x ^ 2 * (t ^ 2 * D B i k (t • x) ^ 2)
        linarith [sq_nonneg (B (t•x)*D Ps i k x-Ps x*(t*D B i k (t•x)))]
       _ ≤ _:=by gcongr
 obtain ⟨t,p,l⟩:=(C.eventually (gt_mem_nhds (show _ < (0:ℝ) by simpa [F,z] using h))).exists_gt
 --> t : ℝ;  p : 0 < t;  l : ∫ (x : X), En E (F t) x < 0
 refine nrm (f:=F t) (by unfold F;fun_prop) (S.comp_smul p.ne').mul_right (alw.2 fun i j _ x=>?_) l
 --> i j : Fin 19;  x✝ : i ≠ j;  x : Fin 19 → Space  ⊢ F t (x ∘ ⇑(Equiv.swap i j)) = F t x
 exact congrArg₂ (·*·) (sy (.swap i j) (t•x)) (Equiv.prod_comp _ fun i=>ph (x i))
lemma upper (f:Facts):∃g,particles.IsState g ∧ particles.energy g < ub := by
 obtain ⟨p,⟨s,u⟩,_⟩:=f
 --> p : ∀ i < 24, 0 < al i;  s : 0 < SS
 --> u : 19 * (TT / 2 - 13 * AA (zz 0) - 6 * AA (zz 1)) / SS + 171 * JJ / SS ^ 2 + 78 / 3.747 < ub
 have S:=hp0 fun _:Fin 19=>hS p
 --> S : Has (fun x => ∏ k, ph (x k) ^ 2) (∏ k, SS)
 have V:=hV (by fun_prop) (fun x=>sq_nonneg _) (hS p) (hA p) (hJ p)
 --> V : Has (fun x => particles.potential x * ∏ k, ph (x k) ^ 2) (171 * SS ^ 17 * JJ - 19 * (13 * pot (R 0) + 6 * pot (R 1)) * SS ^ 18 + 78 / 3.747 * SS ^ 19)
 simp only [Finset.prod_pow] at S V
 --> S : Has (fun x => (∏ x_1, ph (x x_1)) ^ 2) (∏ k, SS)
 --> V : Has (fun x => particles.potential x * (∏ x_1, ph (x x_1)) ^ 2) …
 refine cut (PK p).1 S.1 V.1 ((((PK p).add V).add (S.mul (-ub))).2.trans_lt ?_)
 --> ⊢ 19 / 2 * TT * SS ^ 18 + (171 * SS ^ 17 * JJ - 19 * (13 * pot (R 0) + 6 * pot (R 1)) * SS ^ 18 + 78 / 3.747 * SS ^ 19) + -ub * ∏ k, SS < 0
 have e (a):pot (R a)=AA (zz a):=by simp only [pot,R,axn,AA]
 refine lt_of_eq_of_lt ?_ (mul_neg_of_pos_of_neg (pow_pos s 19) (sub_neg.2 u))
 --> ⊢ … = SS ^ 19 * (19 * (TT / 2 - 13 * AA (zz 0) - 6 * AA (zz 1)) / SS + 171 * JJ / SS ^ 2 + 78 / 3.747 - ub)
 simp only [e,Finset.prod_const,Finset.card_univ,Fintype.card_fin];field_simp;/-> ⊢ 19 * TT * SS * 3.747 + 2 * ((171 * JJ - 19 * SS * (13 * AA (zz 0) + 6 * AA (zz 1))) * 3.747 + SS ^ 2 * 78) + -(2 * SS ^ 2 * 3.747 * ub) = 3.747 * (19 * SS * (TT - 2 * 13 * AA (zz 0) - 2 * 6 * AA (zz 1)) + 2 * 171 * JJ) + 2 * SS ^ 2 * 78 - 2 * SS ^ 2 * 3.747 * ub -/ ring

lemma qm {u c:ℝ} (h:c≤1):c*u-c^2/2≤qq u := by
 unfold qq;/-> ⊢ c * u - c ^ 2 / 2 ≤ min u 1 * u - min u 1 ^ 2 / 2 -/ rcases le_total u 1 with a|a <;> simp only [min_eq_left,min_eq_right,a] <;> nlinarith [sq_nonneg (u-c)]
lemma qmono {u v} (p:0≤u) (h:u≤v):qq u≤qq v := le_trans (by unfold qq;nlinarith [le_min p zero_le_one]) (qm (min_le_right u 1))
lemma qadd {u v} (p:0≤u) (q:0≤v):qq u+qq v≤qq (u+v) := by
 simp only [qq,min_def];/-> ⊢ (if u ≤ 1 then u else 1) * u - (if u ≤ 1 then u else 1) ^ 2 / 2 + ((if v ≤ 1 then v else 1) * v - (if v ≤ 1 then v else 1) ^ 2 / 2) ≤ (if u + v ≤ 1 then u + v else 1) * (u + v) - (if u + v ≤ 1 then u + v else 1) ^ 2 / 2 -/ split_ifs <;> nlinarith [mul_nonneg p q]
lemma tri (f:Fin 19 → Fin 19 → ℝ) (s:∀i j,f i j=f j i):∑i,∑j,f i j=2*(∑i,∑j∈Finset.Iio i,f i j)+∑i,f i i := by
 have a (i j):f i j=(if j < i then f i j else 0)+(if i < j then f j i else 0)+(if i=j then f i j else 0):=by have:=s i j;/-> this : f i j = f j i -/ grind
 rw [Finset.sum_congr rfl fun i _=>Finset.sum_congr rfl fun j _=>a i j]
 --> ⊢ ∑ i, ∑ j, (((if j < i then f i j else 0) + if i < j then f j i else 0) + if i = j then f i j else 0) = …
 simp only [Finset.sum_add_distrib];rw [Finset.sum_comm (f:=fun i j=>if i < j then f j i else 0)]
 --> ⊢ (((∑ x, ∑ x_1, if x_1 < x then f x x_1 else 0) + ∑ y, ∑ x, if x < y then f y x else 0) + ∑ x, ∑ x_1, if x = x_1 then f x x_1 else 0) = …
 simp only [Finset.sum_ite_eq,Finset.mem_univ,if_true];/-> ⊢ (… + ∑ x, ∑ x_1, if x_1 < x then f x x_1 else 0) + ∑ x, f x x = 2 * ∑ i, ∑ j < i, f i j + ∑ x, f x x -/ simp [←Finset.sum_filter,Finset.filter_gt_eq_Iio,two_mul]
def Ok (k):=0 < tt k ∧ 0≤cc k ∧ ∀m < 32,0 < be k m ∧ 0≤de k m
lemma Up {k a} (o:Ok k) (h:a < 2) (r):0≤UU a k r := div_nonneg (Finset.sum_nonneg fun m l=>mul_nonneg (o.2.2 _ (by simp at l;omega)).2 (ovp ..)) (by unfold ms;/-> ⊢ 0 ≤ (√π / √(2 * tt k + 2 * tt k)) ^ 3 -/ positivity)
lemma Vm (o:∀k < 7,Ok k) {a r s} (h:a < 2) (p:0≤r) (l:r ≤ s):VV a s≤VV a r := by
 refine Finset.sum_le_sum fun k b=>?_
 --> k : ℕ;  b : k ∈ Finset.range 7  ⊢ cc k * qq (UU a k s) ≤ cc k * qq (UU a k r)
 have O:=o k (by simpa using b)
 --> O : Ok k
 refine mul_le_mul_of_nonneg_left (qmono (Up O h _) ?_) O.2.1
 --> ⊢ UU a k s ≤ UU a k r
 refine div_le_div_of_nonneg_right (Finset.sum_le_sum fun m n=>?_) (by unfold ms;positivity)
 --> m : ℕ;  n : m ∈ Finset.range 16
 --> ⊢ de k (16 * a + m) * ov (2 * tt k) (be k (16 * a + m)) (s ^ 2) ≤ de k (16 * a + m) * ov (2 * tt k) (be k (16 * a + m)) (r ^ 2)
 obtain ⟨u,v⟩:=O.2.2 (16*a+m) (by simp at n;/-> n : m < 16  ⊢ 16 * a + m < 32 -/ omega)
 --> u : 0 < be k (16 * a + m);  v : 0 ≤ de k (16 * a + m)
 have:=O.1
 --> this : 0 < tt k
 simp only [ov,ms,neg_mul];/-> ⊢ de k (16 * a + m) * ((√π / √(2 * tt k + be k (16 * a + m))) ^ 3 * rexp (-(2 * tt k * be k (16 * a + m) / (2 * tt k + be k (16 * a + m)) * s ^ 2))) ≤ de k (16 * a + m) * ((√π / √(2 * tt k + be k (16 * a + m))) ^ 3 * rexp (-(2 * tt k * be k (16 * a + m) / (2 * tt k + be k (16 * a + m)) * r ^ 2))) -/ gcongr
lemma ons {k} (o:Ok k) (x:X):(∑i,(qq (UU 0 k ‖x i-R 0‖)+qq (UU 1 k ‖x i-R 1‖)))-CC k/2≤∑i,∑j∈Finset.Iio i,exp (-tt k*‖x i-x j‖^2) := by
 have t0:=o.1
 --> t0 : 0 < tt k
 have t:0 < 2*tt k:=by positivity
 let n:=ms (2*tt k+2*tt k)
 have np:0 < n:=by unfold n ms;/-> ⊢ 0 < (√π / √(2 * tt k + 2 * tt k)) ^ 3 -/ positivity
 let U (i):=UU 0 k ‖x i-R 0‖+UU 1 k ‖x i-R 1‖
 let c (i):=min (U i) 1
 have c0 (i):0≤c i:=le_min (add_nonneg (Up o two_pos _) (Up o one_lt_two _)) zero_le_one
 let f (z):=∑i,c i*G (2*tt k) (x i) z
 let g (z):=∑m∈.range 32,de k m*G (be k m) (R (m/16)) z
 have A:Has (fun z=>f z*f z) (n*∑i,∑j,c i*c j*exp (-tt k*‖x i-x j‖^2)):=by
  refine (hsum .univ fun i _=>hsum .univ fun j _=>(hGG t t.le (x i) (x j)).mul (c i*c j)).to (fun z=>by simp only [f,Finset.sum_mul_sum];sc i a;sc j b;ring) ?_
  --> ⊢ n * … = ∑ i, ∑ i_1, c i * c i_1 * ov (2 * tt k) (2 * tt k) (‖x i - x i_1‖ ^ 2)
  simp only [Finset.mul_sum];sc i a;sc j b
  --> i : Fin 19;  a : i ∈ Finset.univ;  j : Fin 19;  b : j ∈ Finset.univ
  --> ⊢ n * (c i * c j * rexp (-tt k * ‖x i - x j‖ ^ 2)) = c i * c j * ov (2 * tt k) (2 * tt k) (‖x i - x j‖ ^ 2)
  rw [ov,show 2*tt k*(2*tt k)/(2*tt k+2*tt k)=tt k by field_simp;ring];/-> ⊢ … = c i * c j * (ms (2 * tt k + 2 * tt k) * rexp (-tt k * ‖x i - x j‖ ^ 2)) -/ exact mul_left_comm ..
 have B:Has (fun z=>f z*g z) (n*∑i,c i*U i):=by
  refine (hsum .univ fun i _=>rsum 32 fun j b=>(hGG t (o.2.2 j b).1.le (x i) (R (j/16))).mul (c i*de k j)).to (fun z=>by simp only [f,g,Finset.sum_mul_sum];sc i a;sc j b;ring) ?_
  --> ⊢ n * ∑ i, c i * U i = ∑ i, ∑ i_1 ∈ Finset.range 32, c i * de k i_1 * ov (2 * tt k) (be k i_1) (‖x i - R (i_1 / 16)‖ ^ 2)
  rw [Finset.mul_sum];sc i a;rw [mul_left_comm];simp only [mul_assoc,←Finset.mul_sum];congr 1
  --> i : Fin 19;  a : i ∈ Finset.univ
  --> ⊢ n * U i = ∑ i_1 ∈ Finset.range 32, de k i_1 * ov (2 * tt k) (be k i_1) (‖x i - R (i_1 / 16)‖ ^ 2)
  simp only [U,UU];rw [←add_div,mul_div_cancel₀ _ np.ne'];/-> ⊢ ∑ m ∈ Finset.range 16, de k (16 * 0 + m) * ov (2 * tt k) (be k (16 * 0 + m)) (‖x i - R 0‖ ^ 2) + ∑ m ∈ Finset.range 16, de k (16 * 1 + m) * ov (2 * tt k) (be k (16 * 1 + m)) (‖x i - R 1‖ ^ 2) = … -/ simp [Finset.sum_range_succ,add_assoc]
 have C:Has (fun z=>g z*g z) (n*CC k):=by
  refine (rsum 32 fun i a=>rsum 32 fun j b=>(hGG (o.2.2 i a).1 (o.2.2 j b).1.le (R (i/16)) (R (j/16))).mul (de k i*de k j)).to (fun z=>by simp only [g,Finset.sum_mul_sum];sc i a;sc j b;ring) ?_
  --> ⊢ n * CC k = ∑ i ∈ Finset.range 32, ∑ i_1 ∈ Finset.range 32, de k i * de k i_1 * ov (be k i) (be k i_1) (‖R (i / 16) - R (i_1 / 16)‖ ^ 2)
  rw [CC,mul_div_cancel₀ _ np.ne'];/-> ⊢ ∑ i ∈ Finset.range 32, ∑ j ∈ Finset.range 32, de k i * de k j * ov (be k i) (be k j) ((zz (i / 16) - zz (j / 16)) ^ 2) = … -/ simp only [R,axn]
 have P:=((A.add (B.mul (-2))).add C).pos fun z=>by linarith [sq_nonneg (f z-g z)]
 --> P : 0 ≤ n * ∑ i, ∑ j, c i * c j * rexp (-tt k * ‖x i - x j‖ ^ 2) + -2 * (n * ∑ i, c i * U i) + n * CC k
 rw [mul_left_comm (-2),←mul_add,←mul_add,mul_nonneg_iff_of_pos_left np,tri _ (fun i j=>by rw [norm_sub_rev,mul_comm (c i)])] at P
 --> P : 0 ≤ 2 * ∑ i, ∑ j < i, … + ∑ i, c i * c i * rexp (-tt k * ‖x i - x i‖ ^ 2) + -2 * ∑ i, c i * U i + CC k
 have a:∑i,∑j∈Finset.Iio i,c i*c j*exp (-tt k*‖x i-x j‖^2)≤∑i,∑j∈Finset.Iio i,exp (-tt k*‖x i-x j‖^2):=Finset.sum_le_sum fun i _=>Finset.sum_le_sum fun j _=>mul_le_of_le_one_left (exp_pos _).le (mul_le_one₀ (min_le_right ..) (c0 j) (min_le_right ..))
 have b:∑i,(qq (UU 0 k ‖x i-R 0‖)+qq (UU 1 k ‖x i-R 1‖))≤∑i,(c i*U i-c i^2/2):=Finset.sum_le_sum fun i _=>qadd (Up o two_pos _) (Up o one_lt_two _)
 rw [Finset.sum_sub_distrib,←Finset.sum_div] at b
 --> b : ∑ i, (qq (UU 0 k ‖x i - R 0‖) + qq (UU 1 k ‖x i - R 1‖)) ≤ ∑ x, c x * U x - (∑ i, c i ^ 2) / 2
 have e (i):c i*c i*exp (-tt k*‖x i-x i‖^2)=c i^2:=by simp [sq]
 simp only [e] at P;/-> P : 0 ≤ 2 * ∑ i, ∑ j < i, c i * c j * rexp (-tt k * ‖x i - x j‖ ^ 2) + ∑ x, c x ^ 2 + -2 * ∑ i, c i * U i + CC k -/ linarith
lemma cell {r:ℝ} (h:gr 0≤r) (n:ℕ):∃i≤n,gr i≤r ∧ (i < n → r≤gr (i+1)) := by
 induction n with
 --> ⊢ ∃ i ≤ 0, gr i ≤ r ∧ (i < 0 → r ≤ gr (i + 1))
 | zero=>exact ⟨0,le_rfl,h,by simp⟩
 | succ n ih=>
  --> ih : ∃ i ≤ n, gr i ≤ r ∧ (i < n → r ≤ gr (i + 1))
  --> ⊢ ∃ i ≤ n + 1, gr i ≤ r ∧ (i < n + 1 → r ≤ gr (i + 1))
  obtain ⟨i,a,b,c⟩:=ih
  --> i : ℕ;  a : i ≤ n;  b : gr i ≤ r;  c : i < n → r ≤ gr (i + 1)
  by_cases l:gr (n+1)≤r
  --> l : gr (n + 1) ≤ r
  · exact ⟨n+1,le_rfl,l,by simp⟩
  --> l : ¬gr (n + 1) ≤ r
  exact ⟨i,by omega,b,by grind⟩
lemma ker (f:Facts) {r:ℝ} (p:0 < r):∑k∈.range 7,cc k*exp (-tt k*r^2)≤r⁻¹ := by
 obtain ⟨-,-,o,⟨g0,g1,gp⟩,w,⟨t,u⟩,-⟩:=f
 --> o : ∀ k < 7, 0 < tt k ∧ 0 ≤ cc k ∧ ∀ m < 32, 0 < be k m ∧ 0 ≤ de k m;  g0 : gr 0 = 0
 --> g1 : gr 40000 = 100;  gp : ∀ i < 40000, 0 ≤ gr i
 --> w : ∀ i < 40000, gr (i + 1) * ∑ k ∈ Finset.range 7, cc k * rexp (-tt k * gr i ^ 2) ≤ 1
 --> t : ∀ k < 7, 1 ≤ tt k * 10000;  u : ∑ k ∈ Finset.range 7, cc k * (100 * rexp (-tt k * 10000)) ≤ 1
 obtain ⟨i,a,b,c⟩:=cell (g0.trans_le p.le) 40000
 --> i : ℕ;  a : i ≤ 40000;  b : gr i ≤ r;  c : i < 40000 → r ≤ gr (i + 1)
 rw [←one_div,le_div_iff₀' p]
 --> ⊢ r * ∑ k ∈ Finset.range 7, cc k * rexp (-tt k * r ^ 2) ≤ 1
 rcases a.lt_or_eq with a|rfl
 --> a : i < 40000
 · refine le_trans ?_ (w i a);simp only [Finset.mul_sum,neg_mul];refine Finset.sum_le_sum fun k l=>?_
   --> k : ℕ;  l : k ∈ Finset.range 7
   --> ⊢ r * (cc k * rexp (-(tt k * r ^ 2))) ≤ gr (i + 1) * (cc k * rexp (-(tt k * gr i ^ 2)))
   obtain ⟨_,_,-⟩:=o k (by simpa using l)
   --> left✝¹ : 0 < tt k;  left✝ : 0 ≤ cc k
   have:=gp i a;have h:=c a;have:=p.le.trans h;/-> this✝ : 0 ≤ gr i;  h : r ≤ gr (i + 1);  this : 0 ≤ gr (i + 1) -/ gcongr
 --> a : 40000 ≤ 40000;  b : gr 40000 ≤ r;  c : 40000 < 40000 → r ≤ gr (40000 + 1)
 refine le_trans ?_ u;rw [Finset.mul_sum];refine Finset.sum_le_sum fun k l=>?_
 --> k : ℕ;  l : k ∈ Finset.range 7
 --> ⊢ r * (cc k * rexp (-tt k * r ^ 2)) ≤ cc k * (100 * rexp (-tt k * 10000))
 rw [Finset.mem_range] at l;rw [g1] at b
 --> b : 100 ≤ r;  l : k < 7
 rw [mul_left_comm];refine mul_le_mul_of_nonneg_left ?_ (o k l).2.1
 --> ⊢ r * rexp (-tt k * r ^ 2) ≤ 100 * rexp (-tt k * 10000)
 rw [show -tt k*10000=tt k*(r^2-10000)+ -tt k*r^2 by ring,exp_add,←mul_assoc];gcongr
 --> ⊢ r ≤ 100 * rexp (tt k * (r ^ 2 - 10000))
 have:0≤r^2-10000:=by nlinarith
 nlinarith [add_one_le_exp (tt k*(r^2-10000)),mul_le_mul_of_nonneg_right (t k l) this]
def Lo (a:ℕ) (r:ℝ):=(hp a 2 r r-ZZ a)/r-hp a 1 r r-hp a 2 r r^2/2+VV a r
lemma rad (f:Facts) {a r} (h:a < 2) (p:0 < r):0≤hp a 2 r r ∧ 0≤hp a 1 r r ∧ ∃i < 40001,gr i≤r ∧ (i < 40000 → r≤gr (i+1)) ∧ hp a 2 r r≤HH a i ∧ LL a i≤Lo a r := by
 obtain ⟨-,-,o,⟨g0,g1,gp⟩,-,-,C,w,t,-⟩:=f
 --> o : ∀ k < 7, 0 < tt k ∧ 0 ≤ cc k ∧ ∀ m < 32, 0 < be k m ∧ 0 ≤ de k m;  g0 : gr 0 = 0
 --> g1 : gr 40000 = 100;  gp : ∀ i < 40000, 0 ≤ gr i
 --> C : ∀ a < 2, ∀ j < 401, 0 ≤ cp a 0 j ∧ 0 ≤ cp a 1 j ∧ kn a j ≤ 100
 --> w : ∀ a < 2, ∀ i < 40000, 0 ≤ hp a 2 (gr i) (gr (i + 1)) ∧ 0 ≤ hp a 1 (gr i) (gr (i + 1)) ∧ hp a 2 (gr (i + 1)) (gr i) ≤ HH a i ∧ MM a i * gr i ≤ hp a 2 (gr i) (gr (i + 1)) - ZZ a ∧ MM a i * gr (i + 1) ≤ hp a 2 (gr i) (gr (i + 1)) - ZZ a
 --> t : ∀ a < 2, LL a 40000 ≤ -0.13 ∧ HH a 40000 = 0
 obtain ⟨i,l,b,c⟩:=cell (g0.trans_le p.le) 40000
 --> i : ℕ;  l : i ≤ 40000;  b : gr i ≤ r;  c : i < 40000 → r ≤ gr (i + 1)
 rcases l.lt_or_eq with l|rfl
 --> l : i < 40000
 · have m (n) {l u l' u'} (x:l≤l') (y:u'≤u):hp a n l u≤hp a n l' u':=Finset.sum_le_sum fun j z=>by
    --> n : ℕ;  l u l' u' : ℝ;  x : l ≤ l';  y : u' ≤ u;  j : ℕ;  z : j ∈ Finset.range 401
    --> ⊢ cp a 0 j * max (kn a j - u) 0 ^ n - cp a 1 j * max (kn a j - l) 0 ^ n ≤ cp a 0 j * max (kn a j - u') 0 ^ n - cp a 1 j * max (kn a j - l') 0 ^ n
    obtain ⟨_,_,-⟩:=C a h j (by simpa using z)
    --> left✝¹ : 0 ≤ cp a 0 j;  left✝ : 0 ≤ cp a 1 j
    gcongr
   obtain ⟨w1,w2,w3,w4,w5⟩:=w a h i l
   --> w1 : 0 ≤ hp a 2 (gr i) (gr (i + 1));  w2 : 0 ≤ hp a 1 (gr i) (gr (i + 1))
   --> w3 : hp a 2 (gr (i + 1)) (gr i) ≤ HH a i;  w4 : MM a i * gr i ≤ hp a 2 (gr i) (gr (i + 1)) - ZZ a
   --> w5 : MM a i * gr (i + 1) ≤ hp a 2 (gr i) (gr (i + 1)) - ZZ a
   have A:=m 2 b (c l);have B:=(m 2 (c l) b).trans w3
   --> A : hp a 2 (gr i) (gr (i + 1)) ≤ hp a 2 r r;  B : hp a 2 r r ≤ HH a i
   refine ⟨w1.trans A,w2.trans (m 1 b (c l)),i,by omega,b,c,B,?_⟩
   --> ⊢ LL a i ≤ Lo a r
   have:MM a i≤(hp a 2 r r-ZZ a)/r:=by rw [le_div_iff₀ p];/-> ⊢ MM a i * r ≤ hp a 2 r r - ZZ a -/ rcases le_total 0 (MM a i) with s|s <;> nlinarith [c l]
   unfold MM at this;unfold Lo
   --> this : LL a i + hp a 1 (gr (i + 1)) (gr i) + HH a i ^ 2 / 2 - VV a (gr (i + 1)) ≤ (hp a 2 r r - ZZ a) / r
   --> ⊢ LL a i ≤ (hp a 2 r r - ZZ a) / r - hp a 1 r r - hp a 2 r r ^ 2 / 2 + VV a r
   linarith [m 1 (c l) b,Vm o h p.le (c l),pow_le_pow_left₀ (w1.trans A) B 2]
 --> l : 40000 ≤ 40000;  b : gr 40000 ≤ r;  c : 40000 < 40000 → r ≤ gr (40000 + 1)
 have z (n) (e:n≠0):hp a n r r=0:=Finset.sum_eq_zero fun j z=>by
  --> n : ℕ;  e : n ≠ 0;  j : ℕ;  z : j ∈ Finset.range 401
  --> ⊢ cp a 0 j * max (kn a j - r) 0 ^ n - cp a 1 j * max (kn a j - r) 0 ^ n = 0
  rw [max_eq_right (by linarith [(C a h j (by simpa using z)).2.2])];/-> ⊢ cp a 0 j * 0 ^ n - cp a 1 j * 0 ^ n = 0 -/ simp [e]
 simp only [Lo,z 1 (by simp),z 2 (by simp)]
 --> ⊢ 0 ≤ 0 ∧ 0 ≤ 0 ∧ ∃ i < 40001, gr i ≤ r ∧ (i < 40000 → r ≤ gr (i + 1)) ∧ 0 ≤ HH a i ∧ LL a i ≤ (0 - ZZ a) / r - 0 - 0 ^ 2 / 2 + VV a r
 refine ⟨le_rfl,le_rfl,40000,by simp,b,c,(t a h).2.ge,?_⟩
 --> ⊢ LL a 40000 ≤ (0 - ZZ a) / r - 0 - 0 ^ 2 / 2 + VV a r
 have:0≤VV a r:=Finset.sum_nonneg fun k l=>mul_nonneg (o k (by simpa using l)).2.1 (by simpa using qm (u:=UU a k r) zero_le_one)
 have: -0.13≤(0-ZZ a)/r:=by rw [le_div_iff₀ p,ZZ];/-> ⊢ -0.13 * r ≤ 0 - ↑(if a = 0 then 13 else 6) -/ split_ifs <;> push_cast <;> linarith
 linarith [(t a h).1]
def ro (e:ℝ) (a:ℕ) (y:Space):=√(‖y-R a‖^2+e^2)
lemma rp {e} (p:0 < e) (a y):0 < ro e a y := by unfold ro;/-> ⊢ 0 < √(‖y - R a‖ ^ 2 + e ^ 2) -/ positivity
lemma rl (e a y):‖y-R a‖≤ro e a y := le_sqrt_of_sq_le (by nlinarith)
def Fv (e a) (k:Fin 3) (y:Space):=hp a 2 (ro e a y) (ro e a y)/ro e a y*(y k-R a k)
def dh (a:ℕ) (r:ℝ):=(2*hp a 1 r r*r+hp a 2 r r)/r^3
def Fd (e a) (k:Fin 3) (y:Space):=hp a 2 (ro e a y) (ro e a y)/ro e a y-dh a (ro e a y)*(y k-R a k)^2
lemma one (f:Facts) {e a} (p:0 < e) (h:a < 2) (y):(∑k,Fv e a k y^2)≤hp a 2 (ro e a y) (ro e a y)^2 ∧ 2*(hp a 2 (ro e a y) (ro e a y)/ro e a y)-2*hp a 1 (ro e a y) (ro e a y)≤∑k,Fd e a k y := by
 have P:=rp p a y;have l:=rl e a y
 --> P : 0 < ro e a y;  l : ‖y - R a‖ ≤ ro e a y
 obtain ⟨u,v,-⟩:=rad f h P
 --> u : 0 ≤ hp a 2 (ro e a y) (ro e a y);  v : 0 ≤ hp a 1 (ro e a y) (ro e a y)
 have n:∑k,(y k-R a k)^2=‖y-R a‖^2:=by simp [ns,Fin.sum_univ_three]
 simp only [Fv,Fd,mul_pow,Finset.sum_sub_distrib,←Finset.mul_sum,n]
 --> ⊢ … ^ 2 * ‖y - R a‖ ^ 2 ≤ hp a 2 (ro e a y) (ro e a y) ^ 2 ∧ 2 * (hp a 2 (ro e a y) (ro e a y) / ro e a y) - 2 * hp a 1 (ro e a y) (ro e a y) ≤ ∑ x, hp a 2 (ro e a y) (ro e a y) / ro e a y - dh a (ro e a y) * ‖y - R a‖ ^ 2
 generalize ro e a y=r at *
 --> r : ℝ;  P : 0 < r;  l : ‖y - R a‖ ≤ r;  u : 0 ≤ hp a 2 r r;  v : 0 ≤ hp a 1 r r
 --> ⊢ (hp a 2 r r / r) ^ 2 * ‖y - R a‖ ^ 2 ≤ hp a 2 r r ^ 2 ∧ 2 * (hp a 2 r r / r) - 2 * hp a 1 r r ≤ ∑ x, hp a 2 r r / r - dh a r * ‖y - R a‖ ^ 2
 have:0≤dh a r:=by unfold dh;/-> ⊢ 0 ≤ (2 * hp a 1 r r * r + hp a 2 r r) / r ^ 3 -/ positivity
 constructor
 --> ⊢ (hp a 2 r r / r) ^ 2 * ‖y - R a‖ ^ 2 ≤ hp a 2 r r ^ 2
 · grw [l];apply le_of_eq;/-> ⊢ (hp a 2 r r / r) ^ 2 * r ^ 2 = hp a 2 r r ^ 2 -/ field_simp
 --> ⊢ 2 * (hp a 2 r r / r) - 2 * hp a 1 r r ≤ ∑ x, hp a 2 r r / r - dh a r * ‖y - R a‖ ^ 2
 · grw [l];apply le_of_eq;simp [dh];field_simp;/-> ⊢ 2 * (hp a 2 r r - r * hp a 1 r r) = hp a 2 r r * 3 - (2 * r * hp a 1 r r + hp a 2 r r) -/ ring
def We (e:ℝ) (y:Space):=∑k,(Fd e 0 k y+Fd e 1 k y-(Fv e 0 k y+Fv e 1 k y)^2)/2
lemma loc (f:Facts) {e} (p:0 < e) (s:e < 0.001) (y):ee≤We e y-13/ro e 0 y-6/ro e 1 y+(VV 0 ‖y-R 0‖+VV 1 ‖y-R 1‖) := by
 obtain ⟨a0,-,i,i0,i1,i2,i3,i4⟩:=rad f two_pos (rp p 0 y)
 --> a0 : 0 ≤ hp 0 2 (ro e 0 y) (ro e 0 y);  i : ℕ;  i0 : i < 40001;  i1 : gr i ≤ ro e 0 y
 --> i2 : i < 40000 → ro e 0 y ≤ gr (i + 1);  i3 : hp 0 2 (ro e 0 y) (ro e 0 y) ≤ HH 0 i
 --> i4 : LL 0 i ≤ Lo 0 (ro e 0 y)
 obtain ⟨b0,-,j,j0,j1,j2,j3,j4⟩:=rad f one_lt_two (rp p 1 y)
 --> b0 : 0 ≤ hp 1 2 (ro e 1 y) (ro e 1 y);  j : ℕ;  j0 : j < 40001;  j1 : gr j ≤ ro e 1 y
 --> j2 : j < 40000 → ro e 1 y ≤ gr (j + 1);  j3 : hp 1 2 (ro e 1 y) (ro e 1 y) ≤ HH 1 j
 --> j4 : LL 1 j ≤ Lo 1 (ro e 1 y)
 obtain ⟨a1,a2⟩:=one f p two_pos y
 --> a1 : ∑ k, Fv e 0 k y ^ 2 ≤ hp 0 2 (ro e 0 y) (ro e 0 y) ^ 2
 --> a2 : 2 * (hp 0 2 (ro e 0 y) (ro e 0 y) / ro e 0 y) - 2 * hp 0 1 (ro e 0 y) (ro e 0 y) ≤ ∑ k, Fd e 0 k y
 obtain ⟨b1,b2⟩:=one f p one_lt_two y
 --> b1 : ∑ k, Fv e 1 k y ^ 2 ≤ hp 1 2 (ro e 1 y) (ro e 1 y) ^ 2
 --> b2 : 2 * (hp 1 2 (ro e 1 y) (ro e 1 y) / ro e 1 y) - 2 * hp 1 1 (ro e 1 y) (ro e 1 y) ≤ ∑ k, Fd e 1 k y
 obtain ⟨-,-,o,-,-,-,-,-,-,w,-⟩:=f
 --> o : ∀ k < 7, 0 < tt k ∧ 0 ≤ cc k ∧ ∀ m < 32, 0 < be k m ∧ 0 ≤ de k m
 --> w : ∀ i < 40001, ∀ j < 40001, i < 40000 ∧ gr (i + 1) + 3.748 < gr j ∨ j < 40000 ∧ gr (j + 1) + 3.748 < gr i ∨ i < 40000 ∧ j < 40000 ∧ gr (i + 1) + gr (j + 1) < 3.747 ∨ ee ≤ LL 0 i + LL 1 j - HH 0 i * HH 1 j
 have u (a):ro e a y≤‖y-R a‖+e:=sqrt_le_iff.2 ⟨by positivity,by nlinarith only [p,norm_nonneg (y-R a)]⟩
 have E:ee≤LL 0 i+LL 1 j-HH 0 i*HH 1 j:=by
  have t1:=dist_triangle y (R 0) (R 1);have t2:=dist_triangle_right y (R 0) (R 1);have t3:=dist_triangle_left (R 0) (R 1) y
  --> t1 : dist y (R 1) ≤ dist y (R 0) + dist (R 0) (R 1)
  --> t2 : dist y (R 0) ≤ dist y (R 1) + dist (R 0) (R 1)
  --> t3 : dist (R 0) (R 1) ≤ dist y (R 0) + dist y (R 1)
  simp only [dist_eq_norm,Rd] at t1 t2 t3
  --> t1 : ‖y - R 1‖ ≤ ‖y - R 0‖ + 3.747;  t2 : ‖y - R 0‖ ≤ ‖y - R 1‖ + 3.747
  --> t3 : 3.747 ≤ ‖y - R 0‖ + ‖y - R 1‖
  have:=u 0;have:=u 1;have:=rl e 0 y;have:=rl e 1 y
  --> this✝² : ro e 0 y ≤ ‖y - R 0‖ + e;  this✝¹ : ro e 1 y ≤ ‖y - R 1‖ + e;  this✝ : ‖y - R 0‖ ≤ ro e 0 y
  --> this : ‖y - R 1‖ ≤ ro e 1 y
  have W:=w i i0 j j0
  --> W : i < 40000 ∧ gr (i + 1) + 3.748 < gr j ∨ j < 40000 ∧ gr (j + 1) + 3.748 < gr i ∨ i < 40000 ∧ j < 40000 ∧ gr (i + 1) + gr (j + 1) < 3.747 ∨ ee ≤ LL 0 i + LL 1 j - HH 0 i * HH 1 j
  try simp only [or_assoc,and_assoc] at W
  rcases W with ⟨a,b⟩|⟨a,b⟩|⟨a,b,c⟩|a
  --> a : i < 40000;  b : gr (i + 1) + 3.748 < gr j
  exacts [by linarith [i2 a],by linarith [j2 a],by linarith [i2 a,j2 b],a]
 have C:∑k,Fv e 0 k y*Fv e 1 k y≤HH 0 i*HH 1 j:=by
  refine le_of_sq_le_sq ((Finset.sum_mul_sq_le_sq_mul_sq ..).trans ?_) (mul_nonneg (a0.trans i3) (b0.trans j3))
  --> ⊢ (∑ i, Fv e 0 i y ^ 2) * ∑ i, Fv e 1 i y ^ 2 ≤ (HH 0 i * HH 1 j) ^ 2
  rw [mul_pow];grw [a1,b1];/-> ⊢ hp 0 2 (ro e 0 y) (ro e 0 y) ^ 2 * hp 1 2 (ro e 1 y) (ro e 1 y) ^ 2 ≤ HH 0 i ^ 2 * HH 1 j ^ 2 -/ gcongr
 have v0:=Vm o two_pos (norm_nonneg _) (rl e 0 y);have v1:=Vm o one_lt_two (norm_nonneg _) (rl e 1 y)
 --> v0 : VV 0 (ro e 0 y) ≤ VV 0 ‖y - R 0‖;  v1 : VV 1 (ro e 1 y) ≤ VV 1 ‖y - R 1‖
 norm_num [Lo,ZZ,sub_div] at i4 j4
 --> i4 : LL 0 i ≤ hp 0 2 (ro e 0 y) (ro e 0 y) / ro e 0 y - 13 / ro e 0 y - hp 0 1 (ro e 0 y) (ro e 0 y) - hp 0 2 (ro e 0 y) (ro e 0 y) ^ 2 / 2 + VV 0 (ro e 0 y)
 --> j4 : LL 1 j ≤ hp 1 2 (ro e 1 y) (ro e 1 y) / ro e 1 y - 6 / ro e 1 y - hp 1 1 (ro e 1 y) (ro e 1 y) - hp 1 2 (ro e 1 y) (ro e 1 y) ^ 2 / 2 + VV 1 (ro e 1 y)
 simp only [We,Fin.sum_univ_three] at a1 a2 b1 b2 C ⊢;linarith
lemma md (x:ℝ):HasDerivAt (fun x:ℝ=>max x 0^2) (2*max x 0) x := …  -- left out, as it's proved elsewhere
lemma hd (a r):HasDerivAt (fun r=>hp a 2 r r) (-2*hp a 1 r r) r := by
 have d (j):=(md _).comp r ((hasDerivAt_id' r).const_sub (kn a j))
 --> d : ∀ (j : ℕ), HasDerivAt ((fun x => max x 0 ^ 2) ∘ fun x => kn a j - x) (2 * max (kn a j - r) 0 * -1) r
 refine (HasDerivAt.fun_sum (u:=.range 401) fun j _=>((d j).const_mul (cp a 0 j)).fun_sub ((d j).const_mul (cp a 1 j))).congr_deriv ?_
 --> ⊢ ∑ i ∈ Finset.range 401, (cp a 0 i * (2 * max (kn a i - r) 0 * -1) - cp a 1 i * (2 * max (kn a i - r) 0 * -1)) = -2 * hp a 1 r r
 rw [hp,Finset.mul_sum];sc j b;/-> j : ℕ;  b : j ∈ Finset.range 401  ⊢ cp a 0 j * (2 * max (kn a j - r) 0 * -1) - cp a 1 j * (2 * max (kn a j - r) 0 * -1) = -2 * (cp a 0 j * max (kn a j - r) 0 ^ 1 - cp a 1 j * max (kn a j - r) 0 ^ 1) -/ ring
lemma FD {e} (p:0 < e) (a k i) (x:X):∃L:X→L[ℝ]ℝ,HasFDerivAt (fun x:X=>Fv e a k (x i)) L x ∧ L (Pi.single i (ek k))=Fd e a k (x i) := by
 have P:=rp p a (x i)
 --> P : 0 < ro e a (x i)
 have d:=hasFDerivAt_apply (𝕜:=ℝ) i x
 --> d : HasFDerivAt (fun f => f i) (ContinuousLinearMap.proj i) x
 have r:HasFDerivAt (fun x:X=>ro e a (x i)) _ x:=((d.sub_const (R a)).norm_sq.add_const (e^2)).sqrt (by positivity)
 --> r : HasFDerivAt (fun x => ro e a (x i)) ((1 / (2 * √(‖x i - R a‖ ^ 2 + e ^ 2))) • 2 • (innerSL ℝ) (x i - R a) ∘SL ContinuousLinearMap.proj i) x
 have q:=((hd a _).fun_div (hasDerivAt_id' _) P.ne').comp_hasFDerivAt x r
 --> q : HasFDerivAt ((fun y => hp a 2 y y / y) ∘ fun x => ro e a (x i)) (((-2 * hp a 1 (ro e a (x i)) (ro e a (x i)) * ro e a (x i) - hp a 2 (ro e a (x i)) (ro e a (x i)) * 1) / ro e a (x i) ^ 2) • (1 / (2 * √(‖x i - R a‖ ^ 2 + e ^ 2))) • 2 • (innerSL ℝ) (x i - R a) ∘SL ContinuousLinearMap.proj i) x
 refine ⟨_,q.mul (((EuclideanSpace.proj (𝕜:=ℝ) k).hasFDerivAt.comp x d).sub_const (R a k)),?_⟩
 --> ⊢ (((fun y => hp a 2 y y / y) ∘ fun x => ro e a (x i)) x • EuclideanSpace.proj k ∘SL ContinuousLinearMap.proj i + ((x i).ofLp k - (R a).ofLp k) • ((-2 * hp a 1 (ro e a (x i)) (ro e a (x i)) * ro e a (x i) - hp a 2 (ro e a (x i)) (ro e a (x i)) * 1) / ro e a (x i) ^ 2) • (1 / (2 * √(‖x i - R a‖ ^ 2 + e ^ 2))) • 2 • (innerSL ℝ) (x i - R a) ∘SL ContinuousLinearMap.proj i) (Pi.single i (ek k)) = Fd e a k (x i)
 have z:√(‖x i-R a‖^2+e^2)=ro e a (x i):=rfl
 simp [z,Fd,dh,EuclideanSpace.inner_single_right];field_simp;/-> ⊢ … * ro e a (x i) ^ 2 + ((x i).ofLp k - (R a).ofLp k) ^ 2 * (-(ro e a (x i) * 2 * hp a 1 (ro e a (x i)) (ro e a (x i))) - hp a 2 (ro e a (x i)) (ro e a (x i))) = hp a 2 (ro e a (x i)) (ro e a (x i)) * ro e a (x i) ^ 2 - ((x i).ofLp k - (R a).ofLp k) ^ 2 * (ro e a (x i) * 2 * hp a 1 (ro e a (x i)) (ro e a (x i)) + hp a 2 (ro e a (x i)) (ro e a (x i))) -/ ring
lemma ibp {f} (s:particles.IsState f) {e} (p:0 < e) (i k):∃v,0≤v ∧ Has (fun x=>D f i k x^2/2-(Fd e 0 k (x i)+Fd e 1 k (x i)-(Fv e 0 k (x i)+Fv e 1 k (x i))^2)/2*f x^2) v := by
 let F (x:X):=Fv e 0 k (x i)+Fv e 1 k (x i)
 let H (x:X):=Fd e 0 k (x i)+Fd e 1 k (x i)
 have d (x):DifferentiableAt ℝ F x ∧ fderiv ℝ F x (Pi.single i (ek k))=H x:=by
  obtain ⟨L,a,b⟩:=FD p 0 k i x;obtain ⟨M,c,d⟩:=FD p 1 k i x
  --> L : X →L[ℝ] ℝ;  a : HasFDerivAt (fun x => Fv e 0 k (x i)) L x
  --> b : L (Pi.single i (ek k)) = Fd e 0 k (x i);  M : X →L[ℝ] ℝ
  --> c : HasFDerivAt (fun x => Fv e 1 k (x i)) M x;  d : M (Pi.single i (ek k)) = Fd e 1 k (x i)
  have h:HasFDerivAt F _ x:=a.add c
  --> h : HasFDerivAt F (L + M) x
  exact ⟨h.differentiableAt,by rw [h.fderiv];/-> ⊢ (L + M) (Pi.single i (ek k)) = H x -/ exact congrArg₂ (·+·) b d⟩
 have c1:Continuous F:=Differentiable.continuous fun x=>(d x).1
 have c2:Continuous H:=by unfold H Fd dh hp ro;fun_prop (disch:=intros;positivity)
 have c3:=s.1.continuous;have c4:=Dc s.1 i k
 --> c3 : Continuous f;  c4 : Continuous (D f i k)
 have q (x):=(s.1.differentiable (by simp) x).hasFDerivAt.pow 2
 --> q : ∀ (x : Fin 19 → Space), HasFDerivAt (fun x => f x ^ 2) ((2 • f x ^ (2 - 1)) • fderiv ℝ f x) x
 have Q (x):fderiv ℝ (fun x=>f x^2) x (Pi.single i (ek k))=2*f x*D f i k x:=by rw [(q x).fderiv];/-> ⊢ ((2 • f x ^ (2 - 1)) • fderiv ℝ f x) (Pi.single i (ek k)) = 2 * f x * D f i k x -/ simp [D]
 have I:=integral_mul_fderiv_eq_neg_fderiv_mul_of_integrable (μ:=volume) (f:=F) (g:=fun x=>f x^2) (v:=Pi.single i (ek k))
 simp only [Q,(d _).2] at I
 --> I : Integrable (fun x => H x * f x ^ 2) volume → Integrable (fun x => F x * (2 * f x * D f i k x)) volume → Integrable (fun x => F x * f x ^ 2) volume → (∀ x ∈ tsupport fun x => f x ^ 2, DifferentiableAt ℝ F x) → (∀ x ∈ tsupport F, DifferentiableAt ℝ (fun x => f x ^ 2) x) → ∫ (x : X), F x * (2 * f x * D f i k x) = -∫ (x : X), H x * f x ^ 2
 have a:Integrable fun x=>H x*f x^2:=ic s.2.1 (by fun_prop) fun x h _=>by simp [h]
 have b:Integrable fun x=>F x*(2*f x*D f i k x):=ic s.2.1 (by fun_prop) fun x h _=>by simp [h]
 have c:Integrable fun x=>(D f i k x+F x*f x)^2/2:=ic s.2.1 (by fun_prop) fun x h g=>by simp [h,g]
 have J:=I a b (ic s.2.1 (by fun_prop) fun x h _=>by simp [h]) (fun x _=>(d x).1) (fun x _=>(q x).differentiableAt)
 --> J : ∫ (x : X), F x * (2 * f x * D f i k x) = -∫ (x : X), H x * f x ^ 2
 exact ⟨∫x,(D f i k x+F x*f x)^2/2,by positivity,(Has.add ⟨c,rfl⟩ ((Has.add ⟨a,rfl⟩ ⟨b,J⟩).mul (-1/2))).to (fun x=>by simp only [F,H];ring) (by ring)⟩
lemma ane (i j:Fin 19) (n:j≠i) (c:ℝ) (y:Space):∀ᵐx:X,x i-c•x j≠y := by
 let L:X→ₗ[ℝ]Space:=LinearMap.proj i-c•LinearMap.proj j
 have:=Measure.addHaar_affineSubspace volume ((affineSpan ℝ {y}).comap L.toAffineMap) (fun h=>by
  --> h : AffineSubspace.comap L.toAffineMap (affineSpan ℝ {y}) = ⊤  ⊢ False
  have m:=AffineSubspace.mem_top ℝ X (Pi.single i (y+ek 0):X)
  --> m : Pi.single i (y + ek 0) ∈ ⊤
  rw [←h] at m;/-> m : Pi.single i (y + ek 0) ∈ AffineSubspace.comap L.toAffineMap (affineSpan ℝ {y}) -/ simp [L,n] at m)
 --> this : volume ↑(AffineSubspace.comap L.toAffineMap (affineSpan ℝ {y})) = 0
 filter_upwards [measure_eq_zero_iff_ae_notMem.1 this] with x h
 --> x : X;  h : x ∉ ↑(AffineSubspace.comap L.toAffineMap (affineSpan ℝ {y}))
 simpa [L] using h
lemma rep (f:Facts):∀ᵐx:X,(∑i,(VV 0 ‖x i-R 0‖+VV 1 ‖x i-R 1‖))-(∑k∈.range 7,cc k*CC k/2)≤∑i,∑j∈Finset.Iio i,‖x i-x j‖⁻¹ := by
 have:∀ᵐx:X,∀i j,j≠i → x i-(1:ℝ)•x j≠0:=by simp only [ae_all_iff];/-> ⊢ ∀ (i i_1 : Fin 19), i_1 ≠ i → ∀ᵐ (a : X), a i - 1 • a i_1 ≠ 0 -/ exact fun i j n=>ane i j n 1 0
 filter_upwards [this] with x n
 --> x : X;  n : ∀ (i j : Fin 19), j ≠ i → x i - 1 • x j ≠ 0
 have o (k) (h:k∈Finset.range 7):Ok k:=f.2.2.1 k (by simpa using h)
 refine le_trans (le_of_eq ?_) ((Finset.sum_le_sum fun k h=>mul_le_mul_of_nonneg_left (ons (o k h) x) (o k h).2.1).trans ?_)
 --> ⊢ … = ∑ i ∈ Finset.range 7, cc i * (∑ i_1, (qq (UU 0 i ‖x i_1 - R 0‖) + qq (UU 1 i ‖x i_1 - R 1‖)) - CC i / 2)
 · simp only [mul_sub,Finset.sum_sub_distrib,Finset.mul_sum,VV,←Finset.sum_add_distrib,mul_add,mul_div_assoc];/-> ⊢ ∑ i, ∑ x_1 ∈ Finset.range 7, (cc x_1 * qq (UU 0 x_1 ‖x i - R 0‖) + cc x_1 * qq (UU 1 x_1 ‖x i - R 1‖)) - ∑ x ∈ Finset.range 7, cc x * (CC x / 2) = ∑ x_1 ∈ Finset.range 7, ∑ x_2, (cc x_1 * qq (UU 0 x_1 ‖x x_2 - R 0‖) + cc x_1 * qq (UU 1 x_1 ‖x x_2 - R 1‖)) - ∑ x ∈ Finset.range 7, cc x * (CC x / 2) -/ rw [Finset.sum_comm]
 --> ⊢ ∑ i ∈ Finset.range 7, cc i * ∑ i_1, ∑ j < i_1, rexp (-tt i * ‖x i_1 - x j‖ ^ 2) ≤ ∑ i, ∑ j < i, ‖x i - x j‖⁻¹
 simp only [Finset.mul_sum];rw [Finset.sum_comm];refine Finset.sum_le_sum fun i _=>?_
 --> i : Fin 19;  x✝ : i ∈ Finset.univ
 --> ⊢ ∑ x_1 ∈ Finset.range 7, ∑ i_1 < i, cc x_1 * rexp (-tt x_1 * ‖x i - x i_1‖ ^ 2) ≤ ∑ j < i, ‖x i - x j‖⁻¹
 rw [Finset.sum_comm];/-> ⊢ ∑ y < i, ∑ x_1 ∈ Finset.range 7, cc x_1 * rexp (-tt x_1 * ‖x i - x y‖ ^ 2) ≤ ∑ j < i, ‖x i - x j‖⁻¹ -/ exact Finset.sum_le_sum fun j l=>ker f (by simpa using n i j (Finset.mem_Iio.1 l).ne)
lemma reg {f} (s:particles.IsState f) (a i):∃v:ℝ → ℝ,Tendsto v (𝓝 0) (𝓝 0) ∧ ∀e,Has (fun x:X=>(‖x i-R a‖⁻¹-(ro e a (x i))⁻¹)*f x^2) (v e) := by
 have c:=s.1.continuous
 --> c : Continuous f
 have I:Integrable fun x:X=>‖x i-R a‖⁻¹*f x^2:=dom ((hp1 (hG one_pos 0) (hC one_pos 0 (R a)) i).to (fun x=>by rw [Fin.prod_univ_succAbove _ i];ring) rfl).1 c s.2.1
 have n:∀ᵐx:X,0 < ‖x i-R a‖:=by obtain ⟨j,n⟩:=exists_ne i;/-> j : Fin 19;  n : j ≠ i -/ simpa [sub_eq_zero] using ane i j n 0 (R a)
 let F (e) (x:X):=(‖x i-R a‖⁻¹-(ro e a (x i))⁻¹)*f x^2
 have m (e):AEStronglyMeasurable (F e):=Measurable.aestronglyMeasurable (by unfold F ro;/-> e : ℝ  ⊢ Measurable fun x => (‖x i - R a‖⁻¹ - (√(‖x i - R a‖ ^ 2 + e ^ 2))⁻¹) * f x ^ 2 -/ fun_prop)
 have b (e):∀ᵐx:X,‖F e x‖≤‖x i-R a‖⁻¹*f x^2:=n.mono fun x p=>by
  --> e : ℝ;  x : X;  p : 0 < ‖x i - R a‖  ⊢ ‖F e x‖ ≤ ‖x i - R a‖⁻¹ * f x ^ 2
  rw [norm_of_nonneg (mul_nonneg (sub_nonneg.2 (inv_anti₀ p (rl e a _))) (sq_nonneg _))]
  --> ⊢ (‖x i - R a‖⁻¹ - (ro e a (x i))⁻¹) * f x ^ 2 ≤ ‖x i - R a‖⁻¹ * f x ^ 2
  exact mul_le_mul_of_nonneg_right (sub_le_self _ (by unfold ro;positivity)) (sq_nonneg _)
 refine ⟨fun e=>∫x,F e x,?_,fun e=>⟨I.mono' (m e) (b e),rfl⟩⟩
 --> ⊢ Tendsto (fun e => ∫ (x : X), F e x) (𝓝 0) (𝓝 0)
 have:=continuousAt_of_dominated (x₀:=(0:ℝ)) (.of_forall m) (.of_forall b) I (n.mono fun x p=>by unfold F ro;/-> x : X;  p : 0 < ‖x i - R a‖  ⊢ ContinuousAt (fun x_1 => (‖x i - R a‖⁻¹ - (√(‖x i - R a‖ ^ 2 + x_1 ^ 2))⁻¹) * f x ^ 2) 0 -/ fun_prop (disch:=positivity))
 --> this : ContinuousAt (fun x => ∫ (a : X), F x a ∂volume) 0
 simpa [F,ro] using this.tendsto
lemma lower (F:Facts) {f} (s:particles.IsState f):lb≤particles.energy f := by
 choose v t h using reg s
 --> v : ℕ → Fin 19 → ℝ → ℝ;  t : ∀ (a : ℕ) (i : Fin 19), Tendsto (v a i) (𝓝 0) (𝓝 0)
 --> h : ∀ (a : ℕ) (i : Fin 19) (e : ℝ), Has (fun x => (‖x i - R a‖⁻¹ - (ro e a (x i))⁻¹) * f x ^ 2) (v a i e)
 have T:=tendsto_finset_sum .univ fun i _=>((t 0 i).const_mul 13).add ((t 1 i).const_mul 6)
 --> T : Tendsto (fun b => ∑ c, (13 * v 0 c b + 6 * v 1 c b)) (𝓝 0) (𝓝 (∑ c, (13 * 0 + 6 * 0)))
 simp only [mul_zero,add_zero,Finset.sum_const_zero] at T
 --> T : Tendsto (fun b => ∑ c, (13 * v 0 c b + 6 * v 1 c b)) (𝓝 0) (𝓝 0)
 refine sub_nonpos.1 (ge_of_tendsto (T.mono_left (nhdsWithin_le_nhds (s:=.Ioi 0))) ?_)
 --> ⊢ ∀ᶠ (c : ℝ) in 𝓝[>] 0, lb - particles.energy f ≤ ∑ c_1, (13 * v 0 c_1 c + 6 * v 1 c_1 c)
 filter_upwards [Ioo_mem_nhdsGT (show (0:ℝ) < 0.001 by norm_num)] with e p
 --> e : ℝ;  p : e ∈ Set.Ioo 0 1e-3  ⊢ lb - particles.energy f ≤ ∑ c, (13 * v 0 c e + 6 * v 1 c e)
 choose w w0 W using ibp s p.1
 --> w : Fin 19 → Fin 3 → ℝ;  w0 : ∀ (i : Fin 19) (k : Fin 3), 0 ≤ w i k
 --> W : ∀ (i : Fin 19) (k : Fin 3), Has (fun x => D f i k x ^ 2 / 2 - (Fd e 0 k (x i) + Fd e 1 k (x i) - (Fv e 0 k (x i) + Fv e 1 k (x i)) ^ 2) / 2 * f x ^ 2) (w i k)
 have E:Has (fun x=>kinetic particles.mass f x+particles.potential x*f x^2) (particles.energy f):=⟨(iK s.1 s.2.1).add (iV s.1.continuous s.2.1),rfl⟩
 have N:Has (fun x=>f x^2) 1:=⟨integrable_of_integral_eq_one s.2.2.2,s.2.2.2⟩
 have A:=((E.add (N.mul (-lb))).add (hsum .univ fun i _=>((h 0 i e).mul 13).add ((h 1 i e).mul 6))).add ((hsum .univ fun i _=>hsum .univ fun k _=>W i k).mul (-1))
 have:0≤∑i,∑k,w i k:=Finset.sum_nonneg fun i _=>Finset.sum_nonneg fun k _=>w0 i k
 have B:=le_of_le_of_eq (integral_nonneg_of_ae ?_) A.2
 --> B : 0 ≤ particles.energy f + -lb * 1 + ∑ i, (13 * v 0 i e + 6 * v 1 i e) + -1 * ∑ i, ∑ i_1, w i i_1
 · linarith
 --> ⊢ 0 ≤ᵐ[volume] fun x => kinetic particles.mass f x + particles.potential x * f x ^ 2 + -lb * f x ^ 2 + ∑ i, (13 * ((‖x i - R 0‖⁻¹ - (ro e 0 (x i))⁻¹) * f x ^ 2) + 6 * ((‖x i - R 1‖⁻¹ - (ro e 1 (x i))⁻¹) * f x ^ 2)) + -1 * ∑ i, ∑ i_1, (D f i i_1 x ^ 2 / 2 - (Fd e 0 i_1 (x i) + Fd e 1 i_1 (x i) - (Fv e 0 i_1 (x i) + Fv e 1 i_1 (x i)) ^ 2) / 2 * f x ^ 2)
 filter_upwards [rep F] with x r
 --> x : Fin 19 → Space
 --> r : ∑ i, (VV 0 ‖x i - R 0‖ + VV 1 ‖x i - R 1‖) - ∑ k ∈ Finset.range 7, cc k * CC k / 2 ≤ ∑ i, ∑ j < i, ‖x i - x j‖⁻¹
 --> ⊢ 0 x ≤ kinetic particles.mass f x + particles.potential x * f x ^ 2 + -lb * f x ^ 2 + ∑ i, (13 * ((‖x i - R 0‖⁻¹ - (ro e 0 (x i))⁻¹) * f x ^ 2) + 6 * ((‖x i - R 1‖⁻¹ - (ro e 1 (x i))⁻¹) * f x ^ 2)) + -1 * ∑ i, ∑ i_1, (D f i i_1 x ^ 2 / 2 - (Fd e 0 i_1 (x i) + Fd e 1 i_1 (x i) - (Fv e 0 i_1 (x i) + Fv e 1 i_1 (x i)) ^ 2) / 2 * f x ^ 2)
 have l:=Finset.sum_le_sum (s:=.univ) fun i _=>loc F p.1 p.2 (x i)
 --> l : ∑ i, ee ≤ ∑ i, (We e (x i) - 13 / ro e 0 (x i) - 6 / ro e 1 (x i) + (VV 0 ‖x i - R 0‖ + VV 1 ‖x i - R 1‖))
 have z:=F.2.2.2.2.2.2.2.2.2.2.1
 --> z : lb ≤ 19 * ee - ∑ k ∈ Finset.range 7, cc k * CC k / 2 + 78 / 3.747
 have q:=mul_le_mul_of_nonneg_right (add_le_add (add_le_add l r) z) (sq_nonneg (f x))
 --> q : (∑ i, ee + (∑ i, (VV 0 ‖x i - R 0‖ + VV 1 ‖x i - R 1‖) - ∑ k ∈ Finset.range 7, cc k * CC k / 2) + lb) * f x ^ 2 ≤ (∑ i, (We e (x i) - 13 / ro e 0 (x i) - 6 / ro e 1 (x i) + (VV 0 ‖x i - R 0‖ + VV 1 ‖x i - R 1‖)) + ∑ i, ∑ j < i, ‖x i - x j‖⁻¹ + (19 * ee - ∑ k ∈ Finset.range 7, cc k * CC k / 2 + 78 / 3.747)) * f x ^ 2
 simp only [Pi.zero_apply,Ke,Ve,We,Finset.sum_add_distrib,Finset.sum_sub_distrib,div_eq_mul_inv,←Finset.mul_sum,←Finset.sum_mul,Finset.sum_const,Finset.card_univ,Fintype.card_fin,nsmul_eq_mul,Nat.cast_ofNat] at q ⊢
 linarith only [q]
lemma final (F:Facts):lb≤quantity ∧ quantity < ub := by
 obtain ⟨g,s,u⟩:=upper F
 --> g : (Fin 19 → Space) → ℝ;  s : particles.IsState g;  u : particles.energy g < ub
 have l:∀e∈particles.energy '' {f|particles.IsState f},lb≤e:=by rintro _ ⟨f,s,rfl⟩;/-> f : (Fin 19 → Space) → ℝ;  s : f ∈ {f | particles.IsState f}  ⊢ lb ≤ particles.energy f -/ exact lower F s
 exact ⟨le_csInf ⟨_,g,s,rfl⟩ l,(csInf_le ⟨_,l⟩ ⟨g,s,rfl⟩).trans_lt u⟩
end
open Numerics
theorem main : Facts → Claim (-749.021) ∧ ¬Claim (-622.063) :=
  fun f => by
  --> ⊢ Claim (-749.021) ∧ ¬Claim (-622.063)
  have h := final f
  --> h : lb ≤ quantity ∧ quantity < ub
  unfold lb ub at h
  --> h : -749.021 ≤ quantity ∧ quantity < -622.063
  exact ⟨by unfold Claim; linarith [h.1], by unfold Claim; /-> ⊢ ¬-622.063 ≤ quantity -/ linarith [h.2]⟩
```
